# C₄H₇BO in a plasma: bounds proved in Lean

## Problem

I want rigorous lower and upper bounds on the ground-state energy of the molecule C₄H₇BO (SMILES B=C(O)C(=C)C) in a plasma, in hartree. Between every two charges, 1/r becomes exp(−μr)/r, as in Debye's theory, with μ = 0.25 per bohr. Otherwise the Hamiltonian is the nonrelativistic Coulomb one, with fixed point nuclei, and the energy includes their repulsion. The Lean file below gives their positions in bohr.

## Result

The exact value is between -528.814 and -220.030. The bounds differ by 58% of the size of the lower one.

## The claim in Lean 4

```lean
import Mathlib

open MeasureTheory

abbrev Space := EuclideanSpace ℝ (Fin 3)

/-- `N` quantum particles: their masses, their potential energy, and a condition on their wave function. -/
structure Particles (N : ℕ) where
  mass : Fin N → ℝ
  potential : (Fin N → Space) → ℝ
  Allowed : ((Fin N → Space) → ℝ) → Prop

def Particles.IsState {N : ℕ} (S : Particles N) (ψ : (Fin N → Space) → ℝ) : Prop :=
  ContDiff ℝ (⊤ : ℕ∞) ψ ∧ HasCompactSupport ψ ∧ S.Allowed ψ ∧ ∫ x, ψ x ^ 2 = 1

noncomputable def kinetic {N : ℕ} (mass : Fin N → ℝ) (ψ : (Fin N → Space) → ℝ)
    (x : Fin N → Space) : ℝ :=
  ∑ i, ∑ k, fderiv ℝ ψ x (Pi.single i (EuclideanSpace.single k 1)) ^ 2 / (2 * mass i)

noncomputable def Particles.energy {N : ℕ} (S : Particles N) (ψ : (Fin N → Space) → ℝ) : ℝ :=
  ∫ x, (kinetic S.mass ψ x + S.potential x * ψ x ^ 2)

noncomputable def Particles.groundEnergy {N : ℕ} (S : Particles N) : ℝ :=
  sInf (S.energy '' {ψ | S.IsState ψ})

/-- The Pauli principle for electrons, of which the first `up` have spin up and the rest spin down. -/
def Pauli {N : ℕ} (up : ℕ) (ψ : (Fin N → Space) → ℝ) : Prop :=
  ∀ i j : Fin N, i ≠ j → (i.val < up ↔ j.val < up) → ∀ x, ψ (x ∘ Equiv.swap i j) = -ψ x

/-- The Coulomb energy of electrons at `x`, among nuclei given as (charge, position). -/
noncomputable def coulomb {N : ℕ} (nuclei : List (ℝ × Space)) (x : Fin N → Space) : ℝ :=
  ∑ i, ((∑ j ∈ Finset.Iio i, 1 / ‖x i - x j‖) - (nuclei.map fun n => n.1 / ‖x i - n.2‖).sum)

/-- The Coulomb repulsion of the nuclei, with each pair counted once. -/
noncomputable def nuclearRepulsion : List (ℝ × Space) → ℝ
  | [] => 0
  | n :: rest => (rest.map fun m => n.1 * m.1 / ‖n.2 - m.2‖).sum + nuclearRepulsion rest

/-- `N` electrons, `up` of them with spin up, among fixed nuclei. -/
noncomputable def molecule (N up : ℕ) (nuclei : List (ℝ × Space)) : Particles N where
  mass _ := 1
  potential x := coulomb nuclei x + nuclearRepulsion nuclei
  Allowed := Pauli up

/-- The same particles, with a further condition on their wave function. -/
def Particles.restrict {N : ℕ} (S : Particles N) (P : ((Fin N → Space) → ℝ) → Prop) : Particles N :=
  { S with Allowed := fun ψ => S.Allowed ψ ∧ P ψ }

/-- The same particles, with `V` added to their potential energy. -/
def Particles.perturb {N : ℕ} (S : Particles N) (V : (Fin N → Space) → ℝ) : Particles N :=
  { S with potential := fun x => S.potential x + V x }

/-- The energy levels, by the min-max principle. They are counted from 0, with multiplicity. -/
noncomputable def Particles.level {N : ℕ} (S : Particles N) (k : ℕ) : ℝ :=
  sInf {E | ∃ ψ : Fin (k + 1) → (Fin N → Space) → ℝ, ∀ c : Fin (k + 1) → ℝ, ∑ a, c a ^ 2 = 1 →
    S.IsState (∑ a, c a • ψ a) ∧ S.energy (∑ a, c a • ψ a) ≤ E}

noncomputable def mean {N : ℕ} (f ψ : (Fin N → Space) → ℝ) : ℝ :=
  ∫ x, f x * ψ x ^ 2

/-- The value of `A` in the ground state, or its least value if there are several: the lower limit of
`A ψ` as the energy of `ψ` tends to the lowest. -/
noncomputable def Particles.groundValue {N : ℕ} (S : Particles N) (A : ((Fin N → Space) → ℝ) → ℝ) : ℝ :=
  sSup {a | ∃ ε > 0, ∀ ψ, S.IsState ψ → S.energy ψ ≤ S.groundEnergy + ε → a ≤ A ψ}

/-- The repulsion of the nuclei, if two unit charges a distance `r` apart have the energy `v r`. -/
noncomputable def screenedRepulsion (v : ℝ → ℝ) : List (ℝ × Space) → ℝ
  | [] => 0
  | n :: rest => (rest.map fun m => n.1 * m.1 * v ‖n.2 - m.2‖).sum + screenedRepulsion v rest

/-- `molecule`, with `v r` in place of every `1 / r`. -/
noncomputable def screened (v : ℝ → ℝ) (N up : ℕ) (nuclei : List (ℝ × Space)) : Particles N where
  mass _ := 1
  potential x := screenedRepulsion v nuclei +
    ∑ i, ((∑ j ∈ Finset.Iio i, v ‖x i - x j‖) - (nuclei.map fun n => n.1 * v ‖x i - n.2‖).sum)
  Allowed := Pauli up

noncomputable def nuclei : List (ℝ × Space) :=
  [(5, !₂[0.004, -3.107, 1.935]), (6, !₂[0, -0.494, 1.455]), (8, !₂[-0.004, 1.461, 3.228]),
   (6, !₂[0.001, 0.404, -1.175]), (6, !₂[0.004, 2.857, -1.725]), (6, !₂[-0.003, -1.609, -3.177]),
   (1, !₂[0.008, -5.244, 2.286]), (1, !₂[0.001, 0.749, 4.897]), (1, !₂[0.004, 4.265, -0.261]),
   (1, !₂[0.005, 3.514, -3.651]), (1, !₂[1.646, -2.826, -2.978]), (1, !₂[-1.682, -2.789, -3.007]),
   (1, !₂[0.022, -0.763, -5.048])]

noncomputable def quantity : ℝ :=
  (screened (fun r => Real.exp (-0.25 * r) / r) 44 22 nuclei).groundEnergy

def Claim (bound : ℝ) : Prop :=
  bound ≤ quantity
```

## Numerical facts

These assertions were checked in ball arithmetic. The proof assumes them, as the proposition `Facts` about exact real numbers, with their definitions in the namespace `Numerics`. A body of `...` stands for an array in the certificate.

```python
bits = 128
def ne() -> Nat: ...
def nn() -> Nat: ...
def nb() -> Nat: ...
def lam() -> Real: ...
def la(i: Nat) -> Real: ...
def lc(i: Nat) -> Real: ...
def rad(i: Nat) -> Real: ...
def tq(i: Nat) -> Real: ...
def tm(i: Nat) -> Real: ...
def td(i: Nat) -> Real: ...
def ea(i: Nat) -> Real: ...
def ec(i: Nat) -> Real: ...
def na(i: Nat) -> Real: ...
def nc(i: Nat) -> Real: ...
def al(i: Nat) -> Real: ...
def lb(i: Nat, j: Nat) -> Real: ...
def ls(i: Nat, j: Nat) -> Real: ...
def hk(i: Nat, j: Nat) -> Real: ...
def hc(i: Nat, j: Nat) -> Real: ...
def ce(i: Nat, j: Nat) -> Real: ...
def co(i: Nat, j: Nat) -> Real: ...
def ZZ(i: Nat) -> Real:
    return (5 if i==0 else 6 if i==1 else 8 if i==2 else 6 if i==3 else 6 if i==4 else 6 if i==5 else 1 if i==6 else 1 if i==7 else 1 if i==8 else 1 if i==9 else 1 if i==10 else 1 if i==11 else 1 if i==12 else 0.5)
@table(13,3)
def XX(i: Nat, k: Nat) -> Real:
    return (0.004 if i==0 else 0 if i==1 else -0.004 if i==2 else 0.001 if i==3 else 0.004 if i==4 else -0.003 if i==5 else 0.008 if i==6 else 0.001 if i==7 else 0.004 if i==8 else 0.005 if i==9 else 1.646 if i==10 else -1.682 if i==11 else 0.022 if i==12 else 0.5) if k==0 else (-3.107 if i==0 else -0.494 if i==1 else 1.461 if i==2 else 0.404 if i==3 else 2.857 if i==4 else -1.609 if i==5 else -5.244 if i==6 else 0.749 if i==7 else 4.265 if i==8 else 3.514 if i==9 else -2.826 if i==10 else -2.789 if i==11 else -0.763 if i==12 else 0.5) if k==1 else (1.935 if i==0 else 1.455 if i==1 else 3.228 if i==2 else -1.175 if i==3 else -1.725 if i==4 else -3.177 if i==5 else 2.286 if i==6 else 4.897 if i==7 else -0.261 if i==8 else -3.651 if i==9 else -2.978 if i==10 else -3.007 if i==11 else -5.048 if i==12 else 0.5)
@table(13,13)
def d2(i: Nat, j: Nat) -> Real:
    return sum((XX(i,k)-XX(j,k))**2 for k in range(3))
def yu(m: Real, r: Real) -> Real:
    return exp(-m*r)/r
def vol(p: Real) -> Real:
    return sqrt(pi/p)**3
def ov(a: Real, b: Real, s: Real) -> Real:
    return exp(-(a*b/(a+b))*s)*vol(a+b)
def gr(k: Nat) -> Real:
    return 1.5*(real(k)/400000)**3+58.5*(real(k)/400000)**40
def hl(A: Nat, l: Real, u: Real) -> Real:
    return sum(min(hc(A,k)*max(hk(A,k)-l,0)**2,hc(A,k)*max(hk(A,k)-u,0)**2) for k in range(16))
def hu(A: Nat, l: Real, u: Real) -> Real:
    return sum(max(hc(A,k)*max(hk(A,k)-l,0)**2,hc(A,k)*max(hk(A,k)-u,0)**2) for k in range(16))
def hr(A: Nat, l: Real, u: Real) -> Real:
    return sum(max(hc(A,k)*max(hk(A,k)-l,0),hc(A,k)*max(hk(A,k)-u,0)) for k in range(16))+max(-hl(A,l,u),hu(A,l,u))**2/2
def ph(A: Nat, r: Real) -> Real:
    return sum(lc(t)*(ls(t,A)*ov(la(t),lb(t,A),r**2)) for t in range(6))
def env(A: Nat, r: Real) -> Real:
    return tq(A)*yu(tm(A),r)+td(A)
def oth(A: Nat, l: Real, u: Real) -> Real:
    return sum(0 if B==A else env(B,max(rad(B),max(sqrt(d2(A,B))-u,l+rad(B)-rad(A)))) for B in range(13))
def ends(s: Real, t: Real, l: Real, u: Real) -> Real:
    return s+min(t*l,t*u)
def we(r: Real) -> Real:
    return sum(ec(t)*ov(ea(t),ea(t),r**2) for t in range(ne()))
def wn(r: Real) -> Real:
    return sum(nc(t)*exp(-na(t)*r**2) for t in range(nn()))
assert all(0<la(t) and 0<lc(t) and all(0<lb(t,A) and 0<ls(t,A) for A in range(13)) for t in range(6))
assert all(0<rad(A) and rad(A)<60 and 0<tq(A) and 0<tm(A) and 0<ZZ(A) and ZZ(A)*yu(0.25,60)<td(A) and all(hk(A,k)<=rad(A) for k in range(16)) and all(B==A or rad(A)+rad(B)<sqrt(d2(A,B)) for B in range(13)) and td(A)+sum(0 if B==A else env(B,60+rad(B)-rad(A)) for B in range(13))<lam() for A in range(13))
assert all(all(0<=ends(hl(A,gr(k),gr(k+1))-ZZ(A)*exp(-0.25*gr(k)),lam()+ph(A,gr(k+1))-oth(A,gr(k),gr(k+1))-hr(A,gr(k),gr(k+1)),gr(k),gr(k+1)) and (gr(k+1)<rad(A) or (0<gr(k) and ZZ(A)*yu(0.25,gr(k))<=ph(A,gr(k+1))+env(A,gr(k+1)))) for A in range(13)) for k in range(400000))
assert all(0<ea(t) and 0<ec(t) for t in range(ne()))
assert all(0<na(t) and 0<nc(t) for t in range(nn()))
assert wn(60)<0.00001 and yu(0.25,60)<0.0001 and all(hk(13,k)<=60 for k in range(16))
assert all(wn(gr(k))<=yu(0.25,gr(k+1))+0.00001 and 0<=ends(hl(13,gr(k),gr(k+1))-100000*exp(-0.25*gr(k)),100000*(we(gr(k+1))+0.0001)-hr(13,gr(k),gr(k+1)),gr(k),gr(k+1)) for k in range(400000))
def wl(r: Real) -> Real:
    return sum(lc(t)*ov(la(t),la(t),r**2) for t in range(6))
assert wl(60)<0.0001 and all(wl(gr(k))<=yu(0.25,gr(k+1))+0.0001 for k in range(400000))
def enuc() -> Real:
    return sum(ZZ(A)*ZZ(B)*yu(0.25,sqrt(d2(A,B))) if A<B else 0 for A in range(13) for B in range(13))
def cst(t: Nat) -> Real:
    return 22*ov(la(t),la(t),0)+sum(ls(t,A)*ls(t,B)*ov(lb(t,A),lb(t,B),d2(A,B)) for A in range(13) for B in range(13))/2
assert -528.814<=show(enuc()-0.0946-44*lam()-sum(lc(t)*cst(t) for t in range(6)))
assert all(0<al(a) for a in range(nb()))
def b2(a: Nat, b: Nat) -> Real:
    return sum((ce(a,k)-ce(b,k))**2 for k in range(3))
@table(nb(),nb())
def SS(a: Nat, b: Nat) -> Real:
    return ov(al(a),al(b),b2(a,b))
@table(22,nb())
def UU(p: Nat, a: Nat) -> Real:
    return co(p,a)-sum((sum(co(p,b)*UU(q,c)*SS(b,c) for b in range(nb()) for c in range(nb()))/sum(UU(q,b)*UU(q,c)*SS(b,c) for b in range(nb()) for c in range(nb()))*UU(q,a)) if q<p else 0 for q in range(22))
@table(22)
def NN(p: Nat) -> Real:
    return sum(UU(p,a)*UU(p,b)*SS(a,b) for a in range(nb()) for b in range(nb()))
assert all(0<NN(p) for p in range(22))
def CC(p: Nat, a: Nat) -> Real:
    return UU(p,a)/sqrt(NN(p))
@table(nb(),nb())
def DD(a: Nat, b: Nat) -> Real:
    return sum(CC(p,a)*CC(p,b) for p in range(22))
@table(nb(),nb(),3)
def PP(a: Nat, b: Nat, k: Nat) -> Real:
    return (al(a)*ce(a,k)+al(b)*ce(b,k))/(al(a)+al(b))
def mu(a: Real, b: Real) -> Real:
    return a*b/(a+b)
def mc(a: Nat, b: Nat, t: Real) -> Real:
    return exp(-mu(al(a),al(b))*b2(a,b))*vol(al(a)+al(b)+t)
@table(nb(),nb(),ne())
def MC(a: Nat, b: Nat, t: Nat) -> Real:
    return mc(a,b,ea(t))
@table(nb(),nb(),ne())
def ME(a: Nat, b: Nat, t: Nat) -> Real:
    return mu(al(a)+al(b),ea(t))
def er(a: Nat, b: Nat, c: Nat, d: Nat, s: Real) -> Real:
    return sum(ec(t)*(MC(a,b,t)*MC(c,d,t)*ov(ME(a,b,t),ME(c,d,t),s)) for t in range(ne()))
def tm4(a: Nat, b: Nat, c: Nat, d: Nat) -> Real:
    return (4*DD(a,b)*DD(c,d)-DD(a,d)*DD(b,c)-DD(a,c)*DD(b,d))*er(a,b,c,d,sum((PP(a,b,k)-PP(c,d,k))**2 for k in range(3)))
def tm2(a: Nat, b: Nat) -> Real:
    return sum(tm4(a,b,c,c)+2*sum(tm4(a,b,c,d) for d in range(c)) for c in range(nb()))
@table(nb(),nb())
def tt(a: Nat, b: Nat) -> Real:
    return tm2(a,b) if b<=a else 0
def eee() -> Real:
    return sum(tt(a,a)+2*sum(tt(a,b) for b in range(a)) for a in range(nb()))
def ekin() -> Real:
    return 2*sum(DD(a,b)*(mu(al(a),al(b))*(6-4*mu(al(a),al(b))*b2(a,b))*SS(a,b)) for a in range(nb()) for b in range(nb()))
def att(A: Nat, t: Nat) -> Real:
    return 2*sum(DD(a,b)*(mc(a,b,na(t))*exp(-mu(al(a)+al(b),na(t))*sum((XX(A,k)-PP(a,b,k))**2 for k in range(3)))) for a in range(nb()) for b in range(nb()))
assert show(0.50022*ekin()+eee()/2-sum(ZZ(A)*sum(nc(t)*att(A,t) for t in range(nn())) for A in range(13))+enuc()+0.11396)<-220.030
```

The certificate's arrays, by value or by size: la: 6; lc: 6; lb: 6 × 13; ls: 6 × 13; rad: 13; tq: 13; tm: 13; td: 13; hk: 14 × 16; hc: 14 × 16; lam = 2.3399560972658273; ea: 19; ec: 19; na: 36; nc: 36; ne = 19; nn = 36; nb = 122; al: 122; ce: 122 × 3; co: 22 × 122.

The calls to `show` printed:

```text
[-528.8132537487043499081852 +/- 2.32e-23]
[-220.0352530370747240722772 +/- 1.77e-4]
```

## Proof

Comments that start with `-->` or `/->` are Lean's own output: what is new in the first goal and its hypotheses before the next tactic, apart from very long entries. In them, … is a subterm that hasn't changed since that goal or hypothesis was last shown.

```lean
set_option maxHeartbeats 400000
open Finset Filter Topology Real
noncomputable section
abbrev X := Fin 44 → Space
def ev (i : Fin 44) (k : Fin 3) : X := Pi.single i (EuclideanSpace.single k 1)
def pd (u : X → ℝ) (i : Fin 44) (k : Fin 3) (x : X) := fderiv ℝ u x (ev i k)
structure Test (u : X → ℝ) : Prop where
  s : ContDiff ℝ (⊤:ℕ∞) u
  c : HasCompactSupport u
instance : (volume : Measure X).IsAddHaarMeasure := Measure.pi.isAddHaarMeasure _
lemma pdc {u} (h : ContDiff ℝ (⊤:ℕ∞) u) (i k) : Continuous (pd u i k) :=
  (h.continuous_fderiv (by simp)).clm_apply continuous_const
lemma Test.int {u f : X → ℝ} (h : Test u) (c : Continuous f) (z : ∀ x, u x=0 → f x=0) : Integrable f :=
  c.integrable_of_hasCompactSupport (h.c.mono fun x a b => a (z x b))
lemma Test.ipd {u} (h : Test u) (i k) : Integrable fun x => pd u i k x^2 :=
  by
  have a : HasCompactSupport (pd u i k) := h.c.fderiv_apply ℝ (ev i k)
  have b : Continuous fun x => pd u i k x^2 := (pdc h.s i k).pow 2
  refine b.integrable_of_hasCompactSupport (a.mono ?_)
  --> ⊢ (Function.support fun x => pd u i k x ^ 2) ⊆ Function.support (pd u i k)
  intro x; /-> x : X  ⊢ (x ∈ Function.support fun x => pd u i k x ^ 2) → x ∈ Function.support (pd u i k) -/ simp
lemma nsq (x : Space) : ‖x‖^2=∑ k, x k^2 := by simp [EuclideanSpace.norm_sq_eq]
lemma fatou {f : ℕ → X → ℝ} {g : X → ℝ} {c} (i : ∀ n, Integrable (f n)) (p : ∀ n x, 0 ≤ f n x)
    (t : ∀ᵐ x, Tendsto (f · x) atTop (𝓝 (g x))) (l : Tendsto (fun n => ∫ x, f n x) atTop (𝓝 c)) : Integrable g := by
  refine ⟨aestronglyMeasurable_of_tendsto_ae _ (fun n => (i n).1) t, ?_⟩
  --> ⊢ HasFiniteIntegral g volume
  have h := lintegral_liminf_le' (μ:=volume) (u:=atTop) (fun n => (i n).1.enorm)
  --> h : ∫⁻ (a : X), liminf (fun i => ‖f i a‖ₑ) atTop ≤ liminf (fun i => ∫⁻ (a : X), ‖f i a‖ₑ) atTop
  have e n : ∫⁻ x, ‖f n x‖ₑ = ENNReal.ofReal (∫ x, f n x) := by
    rw [← ofReal_integral_norm_eq_lintegral_enorm (i n)]; /-> ⊢ ENNReal.ofReal (∫ (x : X), ‖f n x‖ ∂volume) = ENNReal.ofReal (∫ (x : X), f n x) -/ simp only [norm_of_nonneg (p _ _)]
  simp only [e] at h
  --> h : ∫⁻ (a : X), liminf (fun i => ‖f i a‖ₑ) atTop ≤ liminf (fun i => ENNReal.ofReal (∫ (x : X), f i x)) atTop
  rw [(ENNReal.tendsto_ofReal l).liminf_eq, lintegral_congr_ae (t.mono fun x h => h.enorm.liminf_eq)] at h
  --> h : ∫⁻ (a : X), ‖g a‖ₑ ≤ ENNReal.ofReal c
  exact h.trans_lt ENNReal.ofReal_lt_top
structure Rel' (i : Fin 44) (L : X → Space) : Prop where
  c : Continuous L
  a : ∀ x k (t:ℝ), L (x+t • ev i k)=L x+t • EuclideanSpace.single k 1
  z : ∀ᵐ x, 0<‖L x‖
lemma aez (l : X →ₗ[ℝ] Space) (h : Function.Surjective l) (A : Space) : ∀ᵐ x, 0<‖l x-A‖ := by
  have := (ae_comp_linearMap_mem_iff l volume volume h (measurableSet_singleton A).compl).2 (by simp [ae_iff])
  --> this : ∀ᵐ (x : X), l x ∈ {A}ᶜ
  simpa [sub_eq_zero] using this
lemma rel1 (i A) : Rel' i fun x => x i-A :=
  ⟨by fun_prop, by intros; simp [ev]; abel, aez (LinearMap.proj i) (fun y => ⟨fun _ => y,rfl⟩) A⟩
lemma rel2 {i j} (h : j≠i) : Rel' i fun x => x i-x j :=
  ⟨by fun_prop, by intros; simp [ev,h]; abel, by
    --> ⊢ ∀ᵐ (x : X), 0 < ‖x i - x j‖
    let l : X →ₗ[ℝ] Space := ⟨⟨fun x => x i-x j,fun x y => by simp only [Pi.add_apply]; abel⟩,fun c x => (smul_sub c (x i) (x j)).symm⟩
    have e x : l x=x i-x j := rfl
    filter_upwards [aez l (fun y => ⟨Pi.single i y,by simp [e,h]⟩) 0] with x k
    --> x : X;  k : 0 < ‖l x - 0‖
    rwa [sub_zero,e] at k⟩
def rs (n : ℕ) (y : Space) := √(‖y‖^2+1/(n+1))
lemma rsp (n y) : 0<rs n y := by unfold rs; positivity
lemma rsl (n y) : ‖y‖ ≤ rs n y := le_sqrt_of_sq_le (le_add_of_nonneg_right (by positivity))
@[fun_prop] lemma rsc (n) : Continuous (rs n) := by unfold rs; /-> ⊢ Continuous fun y => √(‖y‖ ^ 2 + 1 / (↑n + 1)) -/ fun_prop
lemma rst (y : Space) : Tendsto (rs · y) atTop (𝓝 ‖y‖) := by
  have := ((tendsto_one_div_add_atTop_nhds_zero_nat (𝕜:=ℝ)).const_add (‖y‖^2)).sqrt
  --> this : Tendsto (fun x => √(‖y‖ ^ 2 + 1 / (↑x + 1))) atTop (𝓝 √(‖y‖ ^ 2 + 0))
  rwa [add_zero,Real.sqrt_sq (norm_nonneg y)] at this
lemma rsq (n y) : (‖y‖/rs n y)^2 ≤ 1 := pow_le_one₀ (div_nonneg (norm_nonneg _) (rsp n y).le) ((div_le_one (rsp n y)).2 (rsl n y))
def HI {α} [MeasureSpace α] (f : α → ℝ) (c : ℝ) := Integrable f ∧ ∫ x, f x=c
section
variable {α ι : Type} [MeasureSpace α] {f g : α → ℝ} {a b : ℝ}
lemma HI.add (h : HI f a) (k : HI g b) : HI (fun x => f x+g x) (a+b) := ⟨h.1.add k.1,by rw [integral_add h.1 k.1,h.2,k.2]⟩
lemma HI.sub (h : HI f a) (k : HI g b) : HI (fun x => f x-g x) (a-b) := ⟨h.1.sub k.1,by rw [integral_sub h.1 k.1,h.2,k.2]⟩
lemma HI.mul (h : HI f a) (c) : HI (fun x => c*f x) (c*a) := ⟨h.1.const_mul c,by rw [integral_const_mul,h.2]⟩
lemma HI.sum (s : Finset ι) {f : ι → α → ℝ} {a : ι → ℝ} (h : ∀ i∈s, HI (f i) (a i)) : HI (fun x => ∑ i∈s, f i x) (∑ i∈s, a i) := …  -- left out, as it's much like another proof
lemma HI.cg (h : HI f a) (e : ∀ x, f x=g x) (k : a=b) : HI g b := by rwa [← k,← funext e]
lemma HI.le (h : HI f a) (k : HI g b) (l : ∀ᵐ x, f x ≤ g x) : a ≤ b := by rw [← h.2,← k.2]; exact integral_mono_ae h.1 k.1 l
end
def dv (h g : ℝ → ℝ) (y : Space) (s : ℝ) := g s*(‖y‖/s)^2+h s*(3-(‖y‖/s)^2)/s
def cr (u : X → ℝ) (i : Fin 44) (h : ℝ → ℝ) (x : X) (y : Space) (s : ℝ) := ∑ k, 2*u x*pd u i k x*(h s*(y k/s))
section
variable {u : X → ℝ} {i : Fin 44} {L : X → Space} (T : Test u) (R : Rel' i L) {h g : ℝ → ℝ}
include T R
lemma reg (d : ∀ r, HasDerivAt h (g r) r) (gc : Continuous g) (n) :
    HI (fun x => u x^2*dv h g (L x) (rs n (L x))) (-∫ x, cr u i h x (L x) (rs n (L x))) := by
  have uc := T.s.continuous
  --> uc : Continuous u
  have pc := pdc T.s i
  --> pc : ∀ (k : Fin 3), Continuous (pd u i k)
  have lc := R.c
  --> lc : Continuous L
  have hc : Continuous h := continuous_iff_continuousAt.2 fun r => (d r).continuousAt
  have nz x := (rsp n (L x)).ne'
  --> nz : ∀ (x : X), rs n (L x) ≠ 0
  let F (k : Fin 3) x := h (rs n (L x))*(L x k/rs n (L x))
  let G (k : Fin 3) x := g (rs n (L x))*(L x k/rs n (L x))^2+h (rs n (L x))*(1-(L x k/rs n (L x))^2)/rs n (L x)
  have Fc k : Continuous (F k) := by dsimp only [F]; /-> ⊢ Continuous fun x => h (rs n (L x)) * ((L x).ofLp k / rs n (L x)) -/ fun_prop (disch:=exact nz)
  have Gc k : Continuous (G k) := by dsimp only [G]; /-> ⊢ Continuous fun x => g (rs n (L x)) * ((L x).ofLp k / rs n (L x)) ^ 2 + h (rs n (L x)) * (1 - ((L x).ofLp k / rs n (L x)) ^ 2) / rs n (L x) -/ fun_prop (disch:=exact nz)
  have i1 k : Integrable fun x => 2*u x*pd u i k x*F k x := T.int (by fun_prop) (by simp +contextual)
  have i2 k : Integrable fun x => u x^2*G k x := T.int (by fun_prop) (by simp +contextual)
  have e k : HI (fun x => u x^2*G k x) (-∫ x, 2*u x*pd u i k x*F k x) := by
    refine ⟨i2 k,integral_bilinear_hasLineDerivAt_right_eq_neg_left_of_integrable (B:=ContinuousLinearMap.mul ℝ ℝ) (v:=ev i k) (f:=fun x => u x^2) (f':=fun x => 2*u x*pd u i k x) (g:=F k) (g':=G k) (i1 k) (i2 k) (T.int (by fun_prop) (by simp +contextual)) (fun x _ => ?_) (fun x _ => ?_)⟩
    --> x : X;  x✝ : x ∈ tsupport (F k)
    --> ⊢ HasLineDerivAt ℝ (fun x => u x ^ 2) (2 * u x * pd u i k x) x (ev i k)
    · have := HasDerivAt.fun_pow ((T.s.differentiable (by simp) x).hasFDerivAt.hasLineDerivAt (ev i k)) 2
      --> this : HasDerivAt (fun i_1 => u (x + i_1 • ev i k) ^ 2) (↑2 * u (x + 0 • ev i k) ^ (2 - 1) * (fderiv ℝ u x) (ev i k)) 0
      exact this.congr_deriv (by simp [pd])
    --> x : X;  x✝ : x ∈ tsupport fun x => u x ^ 2  ⊢ HasLineDerivAt ℝ (F k) (G k x) x (ev i k)
    · have a := ((hasDerivAt_id' (0:ℝ)).smul_const (EuclideanSpace.single k (1:ℝ))).const_add (L x)
      --> a : HasDerivAt (fun x_1 => L x + x_1 • EuclideanSpace.single k 1) (1 • EuclideanSpace.single k 1) 0
      have b : HasDerivAt (fun t:ℝ => rs n (L x+t • EuclideanSpace.single k 1)) (L x k/rs n (L x)) 0 :=
        ((a.norm_sq.add_const (1/(n+1:ℝ))).sqrt (by positivity)).congr_deriv (by simp [rs,EuclideanSpace.inner_single_right,mul_div_mul_left])
      have c : HasDerivAt (fun t:ℝ => (L x+t • EuclideanSpace.single k 1 : Space) k) 1 0 := by simpa using (hasDerivAt_id' (0:ℝ)).const_add (L x k)
      simp only [HasLineDerivAt,F,R.a]
      --> ⊢ HasDerivAt (fun t => h (rs n (L x + t • EuclideanSpace.single k 1)) * ((L x + t • EuclideanSpace.single k 1).ofLp k / rs n (L x + t • EuclideanSpace.single k 1))) (G k x) 0
      refine (((d _).comp 0 b).mul (c.div b (rsp _ _).ne')).congr_deriv ?_
      --> ⊢ g (rs n (L x + 0 • EuclideanSpace.single k 1)) * ((L x).ofLp k / rs n (L x)) * ((fun t => …) / fun t => …) 0 + (h ∘ fun t => rs n (L x + t • EuclideanSpace.single k 1)) 0 * ((1 * rs n (L x + 0 • EuclideanSpace.single k 1) - (L x + 0 • EuclideanSpace.single k 1).ofLp k * ((L x).ofLp k / rs n (L x))) / rs n (L x + 0 • EuclideanSpace.single k 1) ^ 2) = G k x
      have := nz x
      --> this : rs n (L x) ≠ 0
      simp [G]; /-> ⊢ g (rs n (L x)) * ((L x).ofLp k / rs n (L x)) * ((L x).ofLp k / rs n (L x)) + h (rs n (L x)) * ((rs n (L x) - (L x).ofLp k * ((L x).ofLp k / rs n (L x))) / rs n (L x) ^ 2) = g (rs n (L x)) * ((L x).ofLp k / rs n (L x)) ^ 2 + h (rs n (L x)) * (1 - ((L x).ofLp k / rs n (L x)) ^ 2) / rs n (L x) -/ field_simp
  refine (HI.sum univ fun k _ => e k).cg (fun x => ?_) ?_
  --> x : X  ⊢ ∑ i, u x ^ 2 * G i x = u x ^ 2 * dv h g (L x) (rs n (L x))
  · simp only [G,dv,div_pow,nsq,Fin.sum_univ_three]; ring
  --> ⊢ ∑ i_1, -∫ (x : X), 2 * u x * pd u i i_1 x * F i_1 x = -∫ (x : X), cr u i h x (L x) (rs n (L x))
  · rw [sum_neg_distrib,← integral_finset_sum _ fun k _ => i1 k]; /-> ⊢ -∫ (a : X), ∑ i_1, 2 * u a * pd u i i_1 a * F i_1 a = -∫ (x : X), cr u i h x (L x) (rs n (L x)) -/ rfl
omit T R in
lemma dct {f : ℕ → X → ℝ} {g b : X → ℝ} (i : ∀ n, AEStronglyMeasurable (f n)) (ib : Integrable b)
    (h : ∀ᵐ x, (∀ n, ‖f n x‖ ≤ b x) ∧ Tendsto (f · x) atTop (𝓝 (g x))) :
    Integrable g ∧ Tendsto (fun n => ∫ x, f n x) atTop (𝓝 (∫ x, g x)) :=
  ⟨ib.mono' (aestronglyMeasurable_of_tendsto_ae _ i (h.mono fun _ h => h.2)) (h.mono fun _ h => le_of_tendsto' h.2.norm h.1),
   tendsto_integral_of_dominated_convergence b i ib (fun n => h.mono fun _ h => h.1 n) (h.mono fun _ h => h.2)⟩
lemma crl (hc : Continuous h) {C} (b : ∀ r>0, ‖h r‖ ≤ C) : Integrable (fun x => cr u i h x (L x) ‖L x‖) ∧
    Tendsto (fun n => ∫ x, cr u i h x (L x) (rs n (L x))) atTop (𝓝 (∫ x, cr u i h x (L x) ‖L x‖)) := by
  have uc := T.s.continuous
  --> uc : Continuous u
  have pc := pdc T.s i
  --> pc : ∀ (k : Fin 3), Continuous (pd u i k)
  have lc := R.c
  --> lc : Continuous L
  refine dct (b:=fun x => ∑ k, ‖2*u x*pd u i k x‖*(C*1)) (fun n => Continuous.aestronglyMeasurable ?_) (T.int (by fun_prop) (by simp +contextual)) (R.z.mono fun x z => ⟨fun n => ?_,?_⟩)
  --> n : ℕ  ⊢ Continuous fun x => cr u i h x (L x) (rs n (L x))
  · unfold cr; /-> ⊢ Continuous fun x => ∑ k, 2 * u x * pd u i k x * (h (rs n (L x)) * ((L x).ofLp k / rs n (L x))) -/ fun_prop (disch:=exact fun _ => (rsp _ _).ne')
  --> x : X;  z : 0 < ‖L x‖;  n : ℕ
  --> ⊢ ‖cr u i h x (L x) (rs n (L x))‖ ≤ ∑ k, ‖2 * u x * pd u i k x‖ * (C * 1)
  · refine norm_sum_le_of_le _ fun k _ => norm_mul_le_of_le le_rfl (norm_mul_le_of_le (b _ (rsp _ _)) ?_)
    --> k : Fin 3;  x✝ : k ∈ univ  ⊢ ‖(L x).ofLp k / rs n (L x)‖ ≤ 1
    rw [norm_div,norm_of_nonneg (rsp _ _).le,div_le_one (rsp _ _)]
    --> ⊢ ‖(L x).ofLp k‖ ≤ rs n (L x)
    exact (PiLp.norm_apply_le _ _).trans (rsl _ _)
  --> x : X;  z : 0 < ‖L x‖
  --> ⊢ Tendsto (fun x_1 => cr u i h x (L x) (rs x_1 (L x))) atTop (𝓝 (cr u i h x (L x) ‖L x‖))
  · exact tendsto_finset_sum _ fun k _ => (((hc.tendsto _).comp (rst _)).mul (tendsto_const_nhds.div (rst _) z.ne')).const_mul _
omit T R in
lemma dvt (hc : Continuous h) (gc : Continuous g) {y} (z : 0<‖y‖) : Tendsto (fun n => dv h g y (rs n y)) atTop (𝓝 (g ‖y‖+h ‖y‖*2/‖y‖)) := by
  have : ContinuousAt (dv h g y) ‖y‖ := by unfold dv; /-> ⊢ ContinuousAt (fun s => g s * (‖y‖ / s) ^ 2 + h s * (3 - (‖y‖ / s) ^ 2) / s) ‖y‖ -/ fun_prop (disch:=exact z.ne')
  have e : dv h g y ‖y‖=g ‖y‖+h ‖y‖*2/‖y‖ := by rw [dv,div_self z.ne']; /-> ⊢ g ‖y‖ * 1 ^ 2 + h ‖y‖ * (3 - 1 ^ 2) / ‖y‖ = g ‖y‖ + h ‖y‖ * 2 / ‖y‖ -/ ring
  exact e ▸ this.tendsto.comp (rst y)
lemma isng : Integrable fun x => u x^2*(2/‖L x‖) := by
  have r := reg T R (h:=fun _ => 1) (g:=fun _ => 0) (fun r => hasDerivAt_const _ _) continuous_const
  --> r : ∀ (n : ℕ), HI (fun x => u x ^ 2 * dv (fun x => 1) (fun x => 0) (L x) (rs n (L x))) (-∫ (x : X), cr u i (fun x => 1) x (L x) (rs n (L x)))
  refine fatou (fun n => (r n).1) (fun n x => ?_) (R.z.mono fun x z => ?_) ((crl T R (h:=fun _ => 1) continuous_const (fun _ _ => le_rfl)).2.neg.congr fun n => (r n).2.symm)
  --> n : ℕ;  x : X  ⊢ 0 ≤ u x ^ 2 * dv (fun x => 1) (fun x => 0) (L x) (rs n (L x))
  · have := rsp n (L x)
    --> this : 0 < rs n (L x)
    have : 0 ≤ 3-(‖L x‖/rs n (L x))^2 := by linarith [rsq n (L x)]
    simp only [dv]; /-> ⊢ 0 ≤ u x ^ 2 * (0 * (‖L x‖ / rs n (L x)) ^ 2 + 1 * (3 - (‖L x‖ / rs n (L x)) ^ 2) / rs n (L x)) -/ positivity
  --> x : X;  z : 0 < ‖L x‖
  --> ⊢ Tendsto (fun x_1 => u x ^ 2 * dv (fun x => 1) (fun x => 0) (L x) (rs x_1 (L x))) atTop (𝓝 (u x ^ 2 * (2 / ‖L x‖)))
  · simpa using (dvt (h:=fun _ => 1) (g:=fun _ => 0) continuous_const continuous_const z).const_mul (u x^2)
lemma ibp (d : ∀ r, HasDerivAt h (g r) r) (gc : Continuous g) {C D} (b : ∀ r>0, ‖h r‖ ≤ C) (b' : ∀ r>0, ‖g r‖ ≤ D) :
    HI (fun x => u x^2*(g ‖L x‖+h ‖L x‖*2/‖L x‖)+cr u i h x (L x) ‖L x‖) 0 := by
  have hc : Continuous h := continuous_iff_continuousAt.2 fun r => (d r).continuousAt
  have uc := T.s.continuous
  --> uc : Continuous u
  have r := reg T R d gc
  --> r : ∀ (n : ℕ), HI (fun x => u x ^ 2 * dv h g (L x) (rs n (L x))) (-∫ (x : X), cr u i h x (L x) (rs n (L x)))
  have c := crl T R hc b
  --> c : Integrable (fun x => cr u i h x (L x) ‖L x‖) volume ∧ Tendsto (fun n => ∫ (x : X), cr u i h x (L x) (rs n (L x))) atTop (𝓝 (∫ (x : X), cr u i h x (L x) ‖L x‖))
  have e := dct (g:=fun x => u x^2*(g ‖L x‖+h ‖L x‖*2/‖L x‖)) (b:=fun x => u x^2*(D*1+C*3/‖L x‖)) (fun n => (r n).1.1)
    (((T.int (f:=fun x => u x^2*D) (by fun_prop) (by simp +contextual)).add ((isng T R).const_mul (C*3/2))).congr (.of_forall fun x => by simp only [Pi.add_apply]; /-> x : X  ⊢ u x ^ 2 * D + C * 3 / 2 * (u x ^ 2 * (2 / ‖L x‖)) = u x ^ 2 * (D * 1 + C * 3 / ‖L x‖) -/ ring))
    (R.z.mono fun x z => ⟨fun n => by
      --> x : X;  z : 0 < ‖L x‖;  n : ℕ
      --> ⊢ ‖u x ^ 2 * dv h g (L x) (rs n (L x))‖ ≤ u x ^ 2 * (D * 1 + C * 3 / ‖L x‖)
      have q := rsq n (L x)
      --> q : (‖L x‖ / rs n (L x)) ^ 2 ≤ 1
      have q' := sq_nonneg (‖L x‖/rs n (L x))
      --> q' : 0 ≤ (‖L x‖ / rs n (L x)) ^ 2
      refine norm_mul_le_of_le (by simp) (norm_add_le_of_le (norm_mul_le_of_le (b' _ (rsp _ _)) (by rwa [norm_of_nonneg q'])) ?_)
      --> ⊢ ‖h (rs n (L x)) * (3 - (‖L x‖ / rs n (L x)) ^ 2) / rs n (L x)‖ ≤ C * 3 / ‖L x‖
      rw [norm_div,norm_of_nonneg (rsp _ _).le]
      --> ⊢ ‖h (rs n (L x)) * (3 - (‖L x‖ / rs n (L x)) ^ 2)‖ / rs n (L x) ≤ C * 3 / ‖L x‖
      have := norm_mul_le_of_le (b _ (rsp n (L x))) (show ‖3-(‖L x‖/rs n (L x))^2‖ ≤ 3 by rw [norm_of_nonneg] <;> linarith)
      --> this : ‖h (rs n (L x)) * (3 - (‖L x‖ / rs n (L x)) ^ 2)‖ ≤ C * 3
      exact div_le_div₀ ((norm_nonneg _).trans this) this z (rsl _ _),(dvt hc gc z).const_mul _⟩)
  --> e : Integrable (fun x => u x ^ 2 * (g ‖L x‖ + h ‖L x‖ * 2 / ‖L x‖)) volume ∧ Tendsto (fun n => ∫ (x : X), u x ^ 2 * dv h g (L x) (rs n (L x))) atTop (𝓝 (∫ (x : X), u x ^ 2 * (g ‖L x‖ + h ‖L x‖ * 2 / ‖L x‖)))
  exact (HI.add ⟨e.1,tendsto_nhds_unique e.2 (c.2.neg.congr fun n => (r n).2.symm)⟩ ⟨c.1,rfl⟩).cg (fun _ => rfl) (by ring)
lemma iyu : Integrable fun x => Numerics.yu 0.25 ‖L x‖*u x^2 := by
  have := R.c
  --> this : Continuous L
  refine (((isng T R).bdd_mul (f:=fun x => exp (-0.25*‖L x‖)) (c:=1) (Continuous.aestronglyMeasurable (by fun_prop)) (.of_forall fun x => ?_)).div_const 2).congr (.of_forall fun x => ?_)
  --> x : X  ⊢ ‖rexp (-0.25 * ‖L x‖)‖ ≤ 1
  · simp; /-> ⊢ 0 ≤ 0.25 * ‖L x‖ -/ positivity
  --> x : X  ⊢ (fun x => rexp (-0.25 * ‖L x‖) * (u x ^ 2 * (2 / ‖L x‖)) / 2) x = … x
  · simp only [Numerics.yu]; /-> ⊢ rexp (-0.25 * ‖L x‖) * (u x ^ 2 * (2 / ‖L x‖)) / 2 = rexp (-0.25 * ‖L x‖) / ‖L x‖ * u x ^ 2 -/ ring
end
open Numerics
def ga (a : ℝ) (A x : Space) := exp (-a*‖x-A‖^2)
lemma gas (a A x) : ga a A x=ga a x A := by rw [ga,ga,norm_sub_rev]
def cen (a b : ℝ) (A B : Space) : Space := WithLp.toLp 2 fun k => (a*A k+b*B k)/(a+b)
lemma gmul {a b : ℝ} (p : 0<a) (q : 0<b) (A B x) : ga a A x*ga b B x=exp (-mu a b*‖A-B‖^2)*ga (a+b) (cen a b A B) x := by
  simp only [ga,← exp_add,nsq,Fin.sum_univ_three,cen,mu,PiLp.sub_apply]; congr 1; field_simp; ring
lemma HI.pi {n} {α : Type} [MeasureSpace α] [SigmaFinite (volume : Measure α)] {f : Fin n → α → ℝ} {c : Fin n → ℝ} (h : ∀ i, HI (f i) (c i)) : HI (fun x : Fin n → α => ∏ i, f i (x i)) (∏ i, c i) :=
  ⟨Integrable.fintype_prod fun i => (h i).1,by rw [integral_fintype_prod_volume_eq_prod]; simp only [(h _).2]⟩
lemma HI.sp {f : Fin 3 → ℝ → ℝ} {c : Fin 3 → ℝ} (h : ∀ i, HI (f i) (c i)) (A : Space) : HI (fun x : Space => ∏ i, f i ((x-A) i)) (∏ i, c i) := by
  have m := EuclideanSpace.volume_preserving_symm_measurableEquiv_toLp (Fin 3)
  --> m : MeasurePreserving (⇑(MeasurableEquiv.toLp 2 (Fin 3 → ℝ)).symm) volume volume
  have k : HI (fun x : Space => ∏ i, f i (x i)) (∏ i, c i) :=
    ⟨m.integrable_comp_of_integrable (HI.pi h).1,(m.integral_comp' _).trans (HI.pi h).2⟩
  exact ⟨k.1.comp_sub_right A,(integral_sub_right_eq_self _ A).trans k.2⟩
lemma g0 {p : ℝ} (h : 0<p) : HI (fun t : ℝ => exp (-p*t^2)) √(π/p) := ⟨integrable_exp_neg_mul_sq h,integral_gaussian p⟩
lemma gi {p} (h : 0<p) (A) : HI (ga p A) (vol p) :=
  (HI.sp (fun _ => g0 h) A).cg (fun x => by rw [ga,nsq,mul_sum,exp_sum]) (by simp [vol])
lemma gg {a b : ℝ} (p : 0<a) (q : 0<b) (A B) : HI (fun x => ga a A x*ga b B x) (ov a b (‖A-B‖^2)) :=
  ((gi (add_pos p q) _).mul _).cg (fun x => (gmul p q A B x).symm) rfl
lemma g2 {p : ℝ} (h : 0<p) (a b : ℝ) : HI (fun t : ℝ => (t+a)*(t+b)*exp (-p*t^2)) ((a*b+1/(2*p))*√(π/p)) := …  -- left out, as it's proved elsewhere
def dg (a : ℝ) (A : Space) (k : Fin 3) (x : Space) := -2*a*(x k-A k)*ga a A x
def kk (a b : ℝ) (A B : Space) (k : Fin 3) := mu a b*(2-4*mu a b*(A-B) k^2)*ov a b (‖A-B‖^2)
lemma dgg {a b : ℝ} (p : 0<a) (q : 0<b) (A B k) : HI (fun x => dg a A k x*dg b B k x) (kk a b A B k) := by
  have s := add_pos p q
  --> s : 0 < a + b
  have e (P : Space) (c d : ℝ) : HI (fun x : Space => ((x-P) k+c)*((x-P) k+d)*ga (a+b) P x) ((c*d+1/(2*(a+b)))*vol (a+b)) := by
    refine (HI.sp (f:=fun j t => (if j=k then (t+c)*(t+d) else 1)*exp (-(a+b)*t^2)) (c:=fun j => (if j=k then c*d+1/(2*(a+b)) else 1)*√(π/(a+b))) (fun j => ?_) P).cg (fun x => ?_) ?_
    --> j : Fin 3
    --> ⊢ HI (fun t => (if j = k then (t + c) * (t + d) else 1) * rexp (-(a + b) * t ^ 2)) ((if j = k then c * d + 1 / (2 * (a + b)) else 1) * √(π / (a + b)))
    · split_ifs
      --> h✝ : j = k
      --> ⊢ HI (fun t => (t + c) * (t + d) * rexp (-(a + b) * t ^ 2)) ((c * d + 1 / (2 * (a + b))) * √(π / (a + b)))
      exacts [g2 s c d,(g0 s).mul 1]
    --> x : Space
    --> ⊢ ∏ i, (if i = k then ((x - P).ofLp i + c) * ((x - P).ofLp i + d) else 1) * rexp (-(a + b) * (x - P).ofLp i ^ 2) = …
    · rw [prod_mul_distrib,ga,nsq,mul_sum,exp_sum]; /-> ⊢ (∏ x_1, if x_1 = k then ((x - P).ofLp x_1 + c) * ((x - P).ofLp x_1 + d) else 1) * ∏ x_1, rexp (-(a + b) * (x - P).ofLp x_1 ^ 2) = … * ∏ x_1, rexp (-(a + b) * (x - P).ofLp x_1 ^ 2) -/ simp
    --> ⊢ ∏ i, (if i = k then c * d + 1 / (2 * (a + b)) else 1) * √(π / (a + b)) = (c * d + 1 / (2 * (a + b))) * vol (a + b)
    · rw [prod_mul_distrib]; /-> ⊢ (∏ x, if x = k then c * d + 1 / (2 * (a + b)) else 1) * ∏ x, √(π / (a + b)) = … -/ simp [vol]
  refine ((e (cen a b A B) (cen a b A B k-A k) (cen a b A B k-B k)).mul (4*a*b*exp (-mu a b*‖A-B‖^2))).cg (fun x => ?_) ?_
  --> x : Space
  --> ⊢ 4 * a * b * rexp (-mu a b * ‖A - B‖ ^ 2) * (((x - cen a b A B).ofLp k + ((cen a b A B).ofLp k - A.ofLp k)) * ((x - cen a b A B).ofLp k + ((cen a b A B).ofLp k - B.ofLp k)) * ga (a + b) (cen a b A B) x) = dg a A k x * dg b B k x
  · simp only [dg,PiLp.sub_apply]; /-> ⊢ … * ((x.ofLp k - (cen a b A B).ofLp k + ((cen a b A B).ofLp k - A.ofLp k)) * (x.ofLp k - (cen a b A B).ofLp k + ((cen a b A B).ofLp k - B.ofLp k)) * ga (a + b) (cen a b A B) x) = -2 * a * (x.ofLp k - A.ofLp k) * ga a A x * (-2 * b * (x.ofLp k - B.ofLp k) * ga b B x) -/ linear_combination -4*a*b*(x k-A k)*(x k-B k)*gmul p q A B x
  --> ⊢ 4 * a * b * rexp (-mu a b * ‖A - B‖ ^ 2) * ((((cen a b A B).ofLp k - A.ofLp k) * ((cen a b A B).ofLp k - B.ofLp k) + 1 / (2 * (a + b))) * vol (a + b)) = kk a b A B k
  · simp only [kk,ov,mu,cen,PiLp.sub_apply]; field_simp; /-> ⊢ 4 * ((a * A.ofLp k + b * B.ofLp k - (a + b) * A.ofLp k) * (a * A.ofLp k + b * B.ofLp k - (a + b) * B.ofLp k) * 2 + (a + b)) * vol (a + b) = 2 * vol (a + b) * ((a + b) * 2 - 4 * a * b * (A.ofLp k - B.ofLp k) ^ 2) -/ ring
lemma gad (a A k x) : HasDerivAt (fun t:ℝ => ga a A (x+t • EuclideanSpace.single k 1)) (dg a A k x) 0 := by
  refine (((((hasDerivAt_id' (0:ℝ)).smul_const (EuclideanSpace.single k (1:ℝ))).const_add x).sub_const A).norm_sq.const_mul (-a)).exp.congr_deriv ?_
  --> ⊢ rexp (-a * ‖x + 0 • EuclideanSpace.single k 1 - A‖ ^ 2) * (-a * (2 * inner ℝ (x + 0 • EuclideanSpace.single k 1 - A) (1 • EuclideanSpace.single k 1))) = dg a A k x
  simp [dg,ga,EuclideanSpace.inner_single_right]; /-> ⊢ rexp (-(a * ‖x - A‖ ^ 2)) * (a * (2 * (x.ofLp k - A.ofLp k))) = 2 * a * (x.ofLp k - A.ofLp k) * rexp (-(a * ‖x - A‖ ^ 2)) -/ ring
def nu (A : ℕ) : Space := !₂[XX A 0,XX A 1,XX A 2]
lemma nud (A B) : d2 A B=‖nu A-nu B‖^2 := by simp [nsq,d2,nu,Fin.sum_univ_three,sum_range_succ]
def Sy := screened (fun r => Real.exp (-0.25*r)/r) 44 22 nuclei
def Pot (v w : ℝ → ℝ) (x : X) := enuc+∑ i, ((∑ j∈Iio i, v ‖x i-x j‖)-∑ A∈range 13, ZZ A*w ‖x i-nu A‖)
lemma pot (x) : Sy.potential x=Pot (yu 0.25) (yu 0.25) x := by
  have e : nuclei=[0,1,2,3,4,5,6,7,8,9,10,11,12].map fun A => (ZZ A,nu A) := by norm_num [nuclei,ZZ,nu,XX]
  change (screened (yu 0.25) 44 22 nuclei).potential x=_
  --> ⊢ (screened (yu 0.25) 44 22 nuclei).potential x = Pot (yu 0.25) (yu 0.25) x
  simp only [screened,Pot,e]
  --> ⊢ screenedRepulsion (yu 0.25) (List.map (fun A => (ZZ A, nu A)) [0, 1, 2, 3, 4, 5, 6, 7, 8, 9, 10, 11, 12]) + ∑ x_1, (∑ j < x_1, yu 0.25 ‖x x_1 - x j‖ - (List.map (fun n => n.1 * yu 0.25 ‖x x_1 - n.2‖) (List.map (fun A => (ZZ A, nu A)) [0, 1, 2, 3, 4, 5, 6, 7, 8, 9, 10, 11, 12])).sum) = enuc + ∑ i, (∑ j < i, yu 0.25 ‖x i - x j‖ - ∑ A ∈ range 13, ZZ A * yu 0.25 ‖x i - nu A‖)
  refine congrArg₂ _ ?_ (sum_congr rfl fun i _ => ?_)
  --> ⊢ screenedRepulsion (yu 0.25) (List.map (fun A => (ZZ A, nu A)) [0, 1, 2, 3, 4, 5, 6, 7, 8, 9, 10, 11, 12]) = enuc
  · simp only [enuc,sum_range_succ,sum_range_zero,Nat.reduceLT,↓reduceIte,nud,sqrt_sq (norm_nonneg _),List.map,screenedRepulsion,List.sum_cons,List.sum_nil,lt_irrefl,add_zero,zero_add,add_assoc]
  --> i : Fin 44;  x✝ : i ∈ univ
  --> ⊢ ∑ j < i, yu 0.25 ‖x i - x j‖ - (List.map (fun n => n.1 * yu 0.25 ‖x i - n.2‖) …).sum = ∑ j < i, yu 0.25 ‖x i - x j‖ - …
  · simp [sum_range_succ,add_assoc]
def Ki (u : X → ℝ) (x : X) := ∑ i, ∑ k, pd u i k x^2
lemma ener {u} (T : Test u) : HI (fun x => Ki u x/2+Pot (yu 0.25) (yu 0.25) x*u x^2) (Sy.energy u) := by
  have := T.s.continuous
  --> this : Continuous u
  constructor
  --> ⊢ Integrable (fun x => Ki u x / 2 + Pot (yu 0.25) (yu 0.25) x * u x ^ 2) volume
  · simp only [Pot,add_mul,sum_mul,sub_mul,mul_assoc]
    --> ⊢ Integrable (fun x => Ki u x / 2 + (enuc * u x ^ 2 + ∑ x_1, (∑ i < x_1, yu 0.25 ‖x x_1 - x i‖ * u x ^ 2 - ∑ x_2 ∈ range 13, ZZ x_2 * (yu 0.25 ‖x x_1 - nu x_2‖ * u x ^ 2)))) volume
    exact ((integrable_finset_sum _ fun i _ => integrable_finset_sum _ fun k _ => T.ipd i k).div_const 2).add ((T.int (f:=fun x => enuc*u x^2) (by fun_prop) (by simp +contextual)).add (integrable_finset_sum _ fun i _ => (integrable_finset_sum _ fun j m => iyu T (rel2 (mem_Iio.1 m).ne)).sub (integrable_finset_sum _ fun A _ => (iyu T (rel1 i _)).const_mul _)))
  --> ⊢ ∫ (x : X), (fun x => Ki u x / 2 + Pot (yu 0.25) (yu 0.25) x * u x ^ 2) x = Sy.energy u
  · simp only [Particles.energy,pot]; /-> ⊢ ∫ (x : X), … = ∫ (x : Fin 44 → Space), kinetic Sy.mass u x + Pot (yu 0.25) (yu 0.25) x * u x ^ 2 -/ simp only [kinetic,Sy,screened,Ki,sum_div,mul_one,pd,ev]
lemma tri (f : ℕ → ℕ → ℝ) (s : ∀ a b, f a b=f b a) (n) : ∑ a∈range n, (f a a+2*∑ b∈range a, f a b)=∑ a∈range n, ∑ b∈range n, f a b := by
  induction n with
  | zero => simp
  | succ n h => rw [sum_range_succ,h]; simp only [sum_range_succ,sum_add_distrib,s _ n]; ring
lemma trf (f : Fin 44 → Fin 44 → ℝ) (s : ∀ a b, f a b=f b a) : ∑ a, ∑ b, f a b=∑ a, f a a+2*∑ a, ∑ b∈Iio a, f a b := by
  have e a b : f a b=(if a=b then f a b else 0)+((if b<a then f a b else 0)+(if a<b then f b a else 0)) := by have := s a b; /-> this : f a b = f b a -/ grind
  rw [sum_congr rfl fun a _ => sum_congr rfl fun b _ => e a b]
  --> ⊢ ∑ a, ∑ b, ((if a = b then f a b else 0) + ((if b < a then f a b else 0) + if a < b then f b a else 0)) = …
  simp only [sum_add_distrib]
  --> ⊢ (∑ x, ∑ x_1, if x = x_1 then f x x_1 else 0) + ((∑ x, ∑ x_1, if x_1 < x then f x x_1 else 0) + ∑ x, ∑ x_1, if x < x_1 then f x_1 x else 0) = …
  rw [sum_comm (f:=fun a b => if a<b then f b a else 0)]
  --> ⊢ … + (… + ∑ y, ∑ x, if x < y then f y x else 0) = …
  simp only [sum_ite_eq,mem_univ,if_true]; /-> ⊢ ∑ x, f x x + (… + ∑ x, ∑ x_1, if x_1 < x then f x x_1 else 0) = ∑ x, f x x + 2 * ∑ a, ∑ b < a, f a b -/ simp only [← sum_filter,filter_gt_eq_Iio,two_mul]
lemma cnt (c : ℝ) : ∑ i : Fin 44, ∑ j∈Iio i, c=946*c := by
  simp only [sum_const,Fin.card_Iio,← sum_smul]; rw [show ∑ i : Fin 44, i.val=946 by decide]; simp
lemma cn4 (c : ℝ) : ∑ i : Fin 44, c=44*c := by simp
abbrev Pm := Equiv.Perm (Fin 44)
def sp (i : Fin 44) : ℕ := i.val/22
lemma exG : ∃ G : Finset Pm, ∀ σ, σ∈G ↔ ∀ i, sp (σ i)=sp i := (Set.toFinite {σ : Pm | ∀ i, sp (σ i)=sp i}).exists_finset
def GG := exG.choose
lemma mG {σ} : σ∈GG ↔ ∀ i, sp (σ i)=sp i := exG.choose_spec σ
attribute [irreducible] GG
def sg (σ : Pm) : ℝ := ((Equiv.Perm.sign σ : ℤ) : ℝ)
lemma sg2 (σ) : sg σ*sg σ=1 := by unfold sg; rcases Int.units_eq_one_or (Equiv.Perm.sign σ) with h|h <;> simp [h]
lemma sgs (σ) {i j} (h : i≠j) : sg (σ*Equiv.swap i j)=-sg σ := by simp [sg,h]
lemma Gs {σ} (m : σ∈GG) (i j) : σ*Equiv.swap i j∈GG ↔ sp i=sp j := by
  simp only [mG,Equiv.Perm.mul_apply,mG.1 m]
  --> ⊢ (∀ (i_1 : Fin 44), sp ((Equiv.swap i j) i_1) = sp i_1) ↔ sp i = sp j
  exact ⟨fun h => by simpa using h j,fun h k => by grind⟩
def sl (f : Fin 44 → Fin 44 → Space → ℝ) (x : X) := ∑ σ∈GG, sg σ*∏ k, f k (σ k) (x k)
lemma slp (f : Fin 44 → Space → ℝ) : Pauli 22 (sl fun _ => f) := by
  intro i j n h x
  --> i j : Fin 44;  n : i ≠ j;  h : ↑i < 22 ↔ ↑j < 22;  x : Fin 44 → Space
  --> ⊢ sl (fun x => f) (x ∘ ⇑(Equiv.swap i j)) = -sl (fun x => f) x
  have e : sp i=sp j := by unfold sp; /-> ⊢ ↑i / 22 = ↑j / 22 -/ omega
  simp only [sl,← sum_neg_distrib]
  --> ⊢ ∑ x_1 ∈ GG, sg x_1 * ∏ x_2, f (x_1 x_2) ((x ∘ ⇑(Equiv.swap i j)) x_2) = ∑ x_1 ∈ GG, -(sg x_1 * ∏ x_2, f (x_1 x_2) (x x_2))
  refine sum_nbij' (·*Equiv.swap i j) (·*Equiv.swap i j) (fun σ m => (Gs m i j).2 e) (fun σ m => (Gs m i j).2 e) (by simp) (by simp) fun σ _ => ?_
  --> σ : Pm;  x✝ : σ ∈ GG
  --> ⊢ sg σ * ∏ x_1, f (σ x_1) ((x ∘ ⇑(Equiv.swap i j)) x_1) = -(sg (σ * Equiv.swap i j) * ∏ x_1, f ((σ * Equiv.swap i j) x_1) (x x_1))
  rw [sgs σ n,← Equiv.prod_comp (Equiv.swap i j)]; /-> ⊢ sg σ * ∏ i_1, f (σ ((Equiv.swap i j) i_1)) ((x ∘ ⇑(Equiv.swap i j)) ((Equiv.swap i j) i_1)) = -(-sg σ * …) -/ simp
lemma sli {f : Fin 44 → Fin 44 → Space → ℝ} (w : Fin 44 → Space → ℝ) (M : Fin 44 → Fin 44 → Fin 44 → ℝ)
    (h : ∀ k p q, HI (fun y => f k p y*f k q y*w k y) (M k p q)) :
    HI (fun x => sl f x^2*∏ k, w k (x k)) (∑ σ∈GG, ∑ τ∈GG, sg σ*sg τ*∏ k, M k (σ k) (τ k)) := by
  refine (HI.sum GG fun σ _ => HI.sum GG fun τ _ => (HI.pi fun k => h k (σ k) (τ k)).mul (sg σ*sg τ)).cg (fun x => ?_) rfl
  --> x : Fin 44 → Space
  --> ⊢ ∑ i ∈ GG, ∑ i_1 ∈ GG, sg i * sg i_1 * ∏ i_2, f i_2 (i i_2) (x i_2) * f i_2 (i_1 i_2) (x i_2) * w i_2 (x i_2) = sl f x ^ 2 * ∏ k, w k (x k)
  rw [sq,sl,sum_mul_sum]; simp only [sum_mul,prod_mul_distrib]
  --> ⊢ ∑ x_1 ∈ GG, ∑ x_2 ∈ GG, sg x_1 * sg x_2 * (((∏ x_3, f x_3 (x_1 x_3) (x x_3)) * ∏ x_3, f x_3 (x_2 x_3) (x x_3)) * ∏ x_3, w x_3 (x x_3)) = ∑ x_1 ∈ GG, ∑ i ∈ GG, (sg x_1 * ∏ k, f k (x_1 k) (x k)) * (sg i * ∏ k, f k (i k) (x k)) * ∏ x_2, w x_2 (x x_2)
  exact sum_congr rfl fun _ _ => sum_congr rfl fun _ _ => by ring
def dl (p q : Fin 44) : ℝ := if p.val%22=q.val%22 then 1 else 0
lemma dlz {σ τ} (s : σ∈GG) (t : τ∈GG) {k} (h : dl (σ k) (τ k)≠0) : τ k=σ k := by
  have a := mG.1 s k; have b := mG.1 t k
  --> a : sp (σ k) = sp k;  b : sp (τ k) = sp k
  simp [dl,sp] at h a b; /-> a : ↑(σ k) / 22 = ↑k / 22;  b : ↑(τ k) / 22 = ↑k / 22;  h : ↑(σ k) % 22 = ↑(τ k) % 22 -/ omega
lemma two {σ τ : Pm} {i j} (h : ∀ k, k≠i → k≠j → τ k=σ k) : τ=σ ∨ τ=σ*Equiv.swap i j := by
  have a := σ.injective; have b := τ.injective
  --> a : Function.Injective ⇑σ;  b : Function.Injective ⇑τ
  obtain ⟨p,hp⟩ := σ.surjective (τ i)
  --> p : Fin 44;  hp : σ p = τ i
  obtain ⟨q,hq⟩ := σ.surjective (τ j)
  --> q : Fin 44;  hq : σ q = τ j
  have : p=i ∨ p=j := by grind
  have : q=i ∨ q=j := by grind
  by_cases e : p=i
  --> e : p = i
  · left; refine Equiv.ext fun k => ?_; /-> k : Fin 44  ⊢ τ k = σ k -/ grind
  --> e : ¬p = i
  · right; refine Equiv.ext fun k => ?_; rw [Equiv.Perm.mul_apply,Equiv.swap_apply_def]; /-> k : Fin 44  ⊢ τ k = σ (if k = i then j else if k = j then i else k) -/ grind
section
variable {f : Fin 44 → Space → ℝ} (o : ∀ p q, HI (fun y => f p y*f q y) (dl p q))
include o
lemma sl1 (i) {g : Fin 44 → Space → ℝ} {w : Space → ℝ} {M : Fin 44 → Fin 44 → ℝ} (h : ∀ p q, HI (fun y => g p y*g q y*w y) (M p q)) :
    HI (fun x => sl (fun k => if k=i then g else f) x^2*w (x i)) (∑ σ∈GG, M (σ i) (σ i)) := by
  refine (sli (f:=fun k => if k=i then g else f) (fun k y => if k=i then w y else 1) (fun k p q => if k=i then M p q else dl p q) (fun k p q => ?_)).cg (by simp) (sum_congr rfl fun σ s => ?_)
  --> k p q : Fin 44
  --> ⊢ HI (fun y => (if k = i then g else f) p y * (if k = i then g else f) q y * if k = i then w y else 1) (if k = i then M p q else dl p q)
  · split_ifs <;> simp only [h,o,mul_one]
  --> σ : Pm;  s : σ ∈ GG
  --> ⊢ (∑ τ ∈ GG, sg σ * sg τ * ∏ k, if k = i then M (σ k) (τ k) else dl (σ k) (τ k)) = M (σ i) (σ i)
  · rw [sum_eq_single_of_mem σ s]
    --> ⊢ (sg σ * sg σ * ∏ k, if k = i then M (σ k) (σ k) else dl (σ k) (σ k)) = M (σ i) (σ i)
    · simp [sg2,dl]
    --> ⊢ ∀ b ∈ GG, b ≠ σ → (sg σ * sg b * ∏ k, if k = i then M (σ k) (b k) else dl (σ k) (b k)) = 0
    intro τ t n
    --> τ : Pm;  t : τ ∈ GG;  n : τ ≠ σ
    --> ⊢ (sg σ * sg τ * ∏ k, if k = i then M (σ k) (τ k) else dl (σ k) (τ k)) = 0
    by_contra z
    --> z : ¬(sg σ * sg τ * ∏ k, if k = i then M (σ k) (τ k) else dl (σ k) (τ k)) = 0  ⊢ False
    have z := prod_ne_zero_iff.1 (right_ne_zero_of_mul z)
    --> z : ∀ a ∈ univ, (if a = i then M (σ a) (τ a) else dl (σ a) (τ a)) ≠ 0
    have := two (i:=i) (j:=i) fun k a _ => dlz s t (k:=k) (by simpa only [if_neg a] using z k (mem_univ _))
    --> this : τ = σ ∨ τ = σ * Equiv.swap i i
    exact this.elim n fun h => n (h.trans (by ext; /-> h : τ = σ * Equiv.swap i i  ⊢ ↑((σ * Equiv.swap i i) x✝) = ↑(σ x✝) -/ simp))
lemma sl2 {i j} (n : i≠j) {w : Space → ℝ} {M : Fin 44 → Fin 44 → ℝ} (h : ∀ p q, HI (fun y => f p y*f q y*w y) (M p q)) :
    HI (fun x => sl (fun _ => f) x^2*(w (x i)*w (x j))) (∑ σ∈GG, (M (σ i) (σ i)*M (σ j) (σ j)-if sp (σ i)=sp (σ j) then M (σ i) (σ j)*M (σ j) (σ i) else 0)) := by
  refine (sli (f:=fun _ => f) (fun k y => if k∈({i,j}:Finset _) then w y else 1) (fun k p q => if k=i ∨ k=j then M p q else dl p q) (fun k p q => ?_)).cg (fun x => by rw [Fintype.prod_ite_mem,prod_pair n]) (sum_congr rfl fun σ s => ?_)
  --> k p q : Fin 44
  --> ⊢ HI (fun y => f p y * f q y * if k ∈ {i, j} then w y else 1) (if k = i ∨ k = j then M p q else dl p q)
  · simp only [mem_insert,mem_singleton]; /-> ⊢ HI (fun y => f p y * f q y * if k = i ∨ k = j then w y else 1) (if k = i ∨ k = j then M p q else dl p q) -/ split_ifs <;> simp only [h,o,mul_one]
  --> σ : Pm;  s : σ ∈ GG
  --> ⊢ (∑ τ ∈ GG, sg σ * sg τ * ∏ k, if k = i ∨ k = j then M (σ k) (τ k) else dl (σ k) (τ k)) = M (σ i) (σ i) * M (σ j) (σ j) - …
  have ne : σ*Equiv.swap i j≠σ := by simp [n]
  trans ∑ τ∈GG, ((if τ=σ then M (σ i) (σ i)*M (σ j) (σ j) else 0)-if τ=σ*Equiv.swap i j then M (σ i) (σ j)*M (σ j) (σ i) else 0)
  swap
  --> ⊢ ∑ τ ∈ GG, ((if τ = σ then M (σ i) (σ i) * M (σ j) (σ j) else 0) - if τ = σ * Equiv.swap i j then M (σ i) (σ j) * M (σ j) (σ i) else 0) = …
  · simp only [sum_sub_distrib,sum_ite_eq',s,Gs s,mG.1 s,if_true]
  --> ⊢ … = ∑ τ ∈ GG, ((if τ = σ then M (σ i) (σ i) * M (σ j) (σ j) else 0) - if τ = σ * Equiv.swap i j then M (σ i) (σ j) * M (σ j) (σ i) else 0)
  refine sum_congr rfl fun τ t => ?_
  --> τ : Pm;  t : τ ∈ GG  ⊢ (sg σ * sg τ * …) = … - …
  by_cases a : τ=σ
  --> a : τ = σ
  · rw [a,if_neg ne.symm,Fintype.prod_eq_mul i j n (by simp +contextual [dl])]; /-> ⊢ sg σ * sg σ * ((if i = i ∨ i = j then M (σ i) (σ i) else dl (σ i) (σ i)) * if j = i ∨ j = j then M (σ j) (σ j) else dl (σ j) (σ j)) = (if σ = σ then M (σ i) (σ i) * M (σ j) (σ j) else 0) - 0 -/ simp [sg2]
  --> a : ¬τ = σ
  by_cases b : τ=σ*Equiv.swap i j
  --> b : τ = σ * Equiv.swap i j
  · rw [if_neg a,b,Fintype.prod_eq_mul i j n (by simp +contextual [dl,Equiv.swap_apply_def])]; /-> ⊢ sg σ * sg (σ * Equiv.swap i j) * ((if i = i ∨ i = j then M (σ i) ((σ * Equiv.swap i j) i) else dl (σ i) ((σ * Equiv.swap i j) i)) * if j = i ∨ j = j then M (σ j) ((σ * Equiv.swap i j) j) else dl (σ j) ((σ * Equiv.swap i j) j)) = 0 - if σ * Equiv.swap i j = σ * Equiv.swap i j then M (σ i) (σ j) * M (σ j) (σ i) else 0 -/ simp [sg2,sgs σ n]
  --> b : ¬τ = σ * Equiv.swap i j
  rw [if_neg a,if_neg b,sub_self]
  --> ⊢ (sg σ * sg τ * ∏ k, if k = i ∨ k = j then M (σ k) (τ k) else dl (σ k) (τ k)) = 0
  by_contra z
  --> z : ¬(sg σ * sg τ * ∏ k, if k = i ∨ k = j then M (σ k) (τ k) else dl (σ k) (τ k)) = 0  ⊢ False
  have z := prod_ne_zero_iff.1 (right_ne_zero_of_mul z)
  --> z : ∀ a ∈ univ, (if a = i ∨ a = j then M (σ a) (τ a) else dl (σ a) (τ a)) ≠ 0
  exact (two fun k a b => dlz s t (k:=k) (by simpa only [if_neg (not_or.2 ⟨a,b⟩)] using z k (mem_univ _))).elim a b
lemma sl1s {g : Fin 44 → Space → ℝ} {w : Space → ℝ} {M : Fin 44 → Fin 44 → ℝ} (h : ∀ p q, HI (fun y => g p y*g q y*w y) (M p q)) :
    HI (fun x => ∑ i, sl (fun k => if k=i then g else f) x^2*w (x i)) (GG.card*∑ p, M p p) := by
  refine (HI.sum univ fun i _ => sl1 o i h).cg (fun _ => rfl) ?_
  --> ⊢ ∑ i, ∑ σ ∈ GG, M (σ i) (σ i) = ↑(#GG) * ∑ p, M p p
  rw [sum_comm,sum_congr rfl fun (σ : Pm) _ => Equiv.sum_comp σ fun p => M p p,sum_const,nsmul_eq_mul]
lemma sl2s {w : Space → ℝ} {M : Fin 44 → Fin 44 → ℝ} (h : ∀ p q, HI (fun y => f p y*f q y*w y) (M p q)) :
    HI (fun x => sl (fun _ => f) x^2*∑ i, ∑ j∈Iio i, w (x i)*w (x j)) (GG.card*((∑ p, ∑ q, (M p p*M q q-if sp p=sp q then M p q*M q p else 0))/2)) := by
  refine (HI.sum univ fun i _ => HI.sum (Iio i) fun j m => sl2 o (mem_Iio.1 m).ne' h).cg (fun _ => by simp only [mul_sum]) ?_
  --> ⊢ ∑ i, ∑ i_1 < i, ∑ σ ∈ GG, (M (σ i) (σ i) * M (σ i_1) (σ i_1) - if sp (σ i) = sp (σ i_1) then M (σ i) (σ i_1) * M (σ i_1) (σ i) else 0) = ↑(#GG) * …
  rw [sum_congr rfl fun i _ => sum_comm,sum_comm,← nsmul_eq_mul,← sum_const]
  --> ⊢ ∑ y ∈ GG, ∑ x, ∑ x_1 < x, (M (y x) (y x) * M (y x_1) (y x_1) - if sp (y x) = sp (y x_1) then M (y x) (y x_1) * M (y x_1) (y x) else 0) = ∑ _x ∈ GG, … / 2
  refine sum_congr rfl fun σ _ => ?_
  --> σ : Pm;  x✝ : σ ∈ GG
  --> ⊢ ∑ x, ∑ x_1 < x, (M (σ x) (σ x) * M (σ x_1) (σ x_1) - if sp (σ x) = sp (σ x_1) then M (σ x) (σ x_1) * M (σ x_1) (σ x) else 0) = …
  let F p q := M p p*M q q-if sp p=sp q then M p q*M q p else 0
  have := trf (fun i j => F (σ i) (σ j)) (fun a b => by simp only [F,mul_comm,eq_comm])
  --> this : ∑ a, ∑ b, F (σ a) (σ b) = ∑ a, F (σ a) (σ a) + 2 * ∑ a, ∑ b < a, F (σ a) (σ b)
  rw [sum_congr rfl fun a _ => Equiv.sum_comp σ (F (σ a)),Equiv.sum_comp σ fun a => ∑ b, F a b] at this
  --> this : ∑ i, ∑ b, F i b = ∑ a, F (σ a) (σ a) + 2 * ∑ a, ∑ b < a, F (σ a) (σ b)
  simp only [F,if_true,sub_self,sum_const_zero] at this
  --> this : ∑ x, ∑ x_1, (M x x * M x_1 x_1 - if sp x = sp x_1 then M x x_1 * M x_1 x else 0) = 0 + 2 * ∑ x, ∑ x_1 < x, (M (σ x) (σ x) * M (σ x_1) (σ x_1) - if sp (σ x) = sp (σ x_1) then M (σ x) (σ x_1) * M (σ x_1) (σ x) else 0)
  linarith
end
def ct (a : ℕ) : Space := WithLp.toLp 2 fun k => ce a k
lemma ctd (a b) : ‖ct a-ct b‖^2=b2 a b := by simp [nsq,b2,ct,Finset.sum_range]
def bi (M : ℕ → ℕ → ℝ) (u v : ℕ → ℝ) := ∑ a∈range nb, ∑ b∈range nb, u a*v b*M a b
lemma bis (u v) : bi SS u v=bi SS v u := by
  rw [bi,sum_comm]; refine sum_congr rfl fun a _ => sum_congr rfl fun b _ => ?_
  --> a : ℕ;  x✝¹ : a ∈ range nb;  b : ℕ;  x✝ : b ∈ range nb  ⊢ u b * v a * SS b a = v a * u b * SS a b
  simp only [SS,ov,← ctd]; /-> ⊢ u b * v a * (rexp (-(al b * al a / (al b + al a)) * ‖ct b - ct a‖ ^ 2) * vol (al b + al a)) = v a * u b * (rexp (-(al a * al b / (al a + al b)) * ‖ct a - ct b‖ ^ 2) * vol (al a + al b)) -/ rw [norm_sub_rev,add_comm (al b),mul_comm (al b),mul_comm (u b)]
lemma s3 {s t u : Finset ℕ} (f : ℕ → ℕ → ℕ → ℝ) : ∑ p∈s, ∑ a∈t, ∑ b∈u, f p a b=∑ a∈t, ∑ b∈u, ∑ p∈s, f p a b := by
  rw [sum_comm]; exact sum_congr rfl fun _ _ => sum_comm
lemma gs (N : ∀ p<22, 0<NN p) (p) : p<22 → ∀ q<p, bi SS (UU p) (UU q)=0 := by
  induction p using Nat.strong_induction_on with | _ p ih => ?_
  --> ih : ∀ m < p, m < 22 → ∀ q < m, bi SS (UU m) (UU q) = 0
  intro l q m
  --> l : p < 22;  q : ℕ;  m : q < p
  obtain ⟨c,hc⟩ : ∃ c : ℕ → ℝ, ∀ r, c r=if r<p then bi SS (co p) (UU r)/NN r else 0 := ⟨_,fun _ => rfl⟩
  have e a : UU p a=co p a-∑ r∈range 22, c r*UU r a := by
    rw [UU]; /-> ⊢ (co p a - ∑ q ∈ range 22, if q < p then ((∑ b ∈ range nb, ∑ c ∈ range nb, co p b * UU q c * SS b c) / ∑ b ∈ range nb, ∑ c ∈ range nb, UU q b * UU q c * SS b c) * UU q a else 0) = … -/ simp only [hc,bi,NN,ite_mul,zero_mul,Nat.cast_zero]
  have : bi SS (UU p) (UU q)=bi SS (co p) (UU q)-∑ r∈range 22, c r*bi SS (UU r) (UU q) := by
    simp only [bi,e,sub_mul,sum_sub_distrib,sum_mul,mul_sum,mul_assoc]; /-> ⊢ ∑ x ∈ range nb, ∑ x_1 ∈ range nb, co p x * (UU q x_1 * SS x x_1) - ∑ x ∈ range nb, ∑ x_1 ∈ range nb, ∑ x_2 ∈ range 22, c x_2 * (UU x_2 x * (UU q x_1 * SS x x_1)) = ∑ x ∈ range nb, ∑ x_1 ∈ range nb, co p x * (UU q x_1 * SS x x_1) - ∑ x ∈ range 22, ∑ x_1 ∈ range nb, ∑ i ∈ range nb, c x * (UU x x_1 * (UU q i * SS x_1 i)) -/ rw [s3 (s:=range 22)]
  rw [this,sum_eq_single_of_mem q (mem_range.2 (by omega)),hc,if_pos m]
  --> ⊢ bi SS (co p) (UU q) - bi SS (co p) (UU q) / NN q * bi SS (UU q) (UU q) = 0
  · exact sub_eq_zero.2 (div_mul_cancel₀ _ (N q (by omega)).ne').symm
  --> ⊢ ∀ b ∈ range 22, b ≠ q → c b * bi SS (UU b) (UU q) = 0
  intro r _ n
  --> r : ℕ;  a✝ : r ∈ range 22;  n : r ≠ q  ⊢ c r * bi SS (UU r) (UU q) = 0
  by_cases h : r<p
  --> h : r < p
  · rcases n.lt_or_gt with k|k
    --> k : r < q
    · rw [bis,ih q m (by omega) r k,mul_zero]
    --> k : q < r
    · rw [ih r h (by omega) q k,mul_zero]
  --> h : ¬r < p
  · simp [hc,h]
lemma orth (N : ∀ p<22, 0<NN p) {p q} (a : p<22) (b : q<22) : bi SS (CC p) (CC q)=if p=q then 1 else 0 := by
  have : bi SS (CC p) (CC q)=bi SS (UU p) (UU q)/(√(NN p)*√(NN q)) := by
    simp only [bi,CC,sum_div]; /-> ⊢ ∑ a ∈ range nb, ∑ b ∈ range nb, UU p a / √(NN p) * (UU q b / √(NN q)) * SS a b = ∑ x ∈ range nb, ∑ i ∈ range nb, UU p x * UU q i * SS x i / (√(NN p) * √(NN q)) -/ exact sum_congr rfl fun _ _ => sum_congr rfl fun _ _ => by ring
  rw [this]
  --> ⊢ bi SS (UU p) (UU q) / (√(NN p) * √(NN q)) = if p = q then 1 else 0
  rcases lt_trichotomy p q with h|rfl|h
  --> h : p < q
  · rw [bis,gs N q b p h]; /-> ⊢ 0 / (√(NN p) * √(NN q)) = if p = q then 1 else 0 -/ simp [h.ne]
  --> b : p < 22;  this : bi SS (CC p) (CC p) = bi SS (UU p) (UU p) / (√(NN p) * √(NN p))
  --> ⊢ bi SS (UU p) (UU p) / (√(NN p) * √(NN p)) = if p = p then 1 else 0
  · rw [mul_self_sqrt (N p a).le,if_pos rfl]; /-> ⊢ bi SS (UU p) (UU p) / NN p = 1 -/ exact div_self (N p a).ne'
  --> h : q < p
  · rw [gs N p a q h]; simp [h.ne']
def orb (g : ℕ → Space → ℝ) (p : Fin 44) (y : Space) := ∑ a∈range nb, CC (p.val%22) a*g a y
def bf (a : ℕ) := ga (al a) (ct a)
def mo (M : ℕ → ℕ → ℝ) (p q : Fin 44) := bi M (CC (p.val%22)) (CC (q.val%22))
lemma orbi {g : ℕ → Space → ℝ} {w : Space → ℝ} {M : ℕ → ℕ → ℝ} (h : ∀ a<nb, ∀ b<nb, HI (fun y => g a y*g b y*w y) (M a b)) (p q) : HI (fun y => orb g p y*orb g q y*w y) (mo M p q) := by
  refine (HI.sum _ fun a m => HI.sum _ fun b n => (h a (mem_range.1 m) b (mem_range.1 n)).mul (CC (p.val%22) a*CC (q.val%22) b)).cg (fun y => ?_) rfl
  --> y : Space
  --> ⊢ ∑ i ∈ range nb, ∑ i_1 ∈ range nb, CC (↑p % 22) i * CC (↑q % 22) i_1 * (g i y * g i_1 y * w y) = orb g p y * orb g q y * w y
  rw [orb,orb,sum_mul_sum]; simp only [sum_mul]
  --> ⊢ … = ∑ x ∈ range nb, ∑ i ∈ range nb, CC (↑p % 22) x * g x y * (CC (↑q % 22) i * g i y) * w y
  exact sum_congr rfl fun _ _ => sum_congr rfl fun _ _ => by ring
lemma spl (f : ℕ → ℕ → ℝ) : ∑ p : Fin 44, f (sp p) (p.val%22)=∑ p∈range 22, (f 0 p+f 1 p) := by
  refine (Finset.sum_range (n:=22+22) fun p => f (p/22) (p%22)).symm.trans ?_
  --> ⊢ ∑ i ∈ range (22 + 22), f (i / 22) (i % 22) = ∑ p ∈ range 22, (f 0 p + f 1 p)
  rw [sum_range_add,← sum_add_distrib]
  --> ⊢ ∑ x ∈ range 22, (f (x / 22) (x % 22) + f ((22 + x) / 22) ((22 + x) % 22)) = ∑ p ∈ range 22, (f 0 p + f 1 p)
  refine sum_congr rfl fun p m => ?_
  --> p : ℕ;  m : p ∈ range 22  ⊢ f (p / 22) (p % 22) + f ((22 + p) / 22) ((22 + p) % 22) = f 0 p + f 1 p
  have := mem_range.1 m
  --> this : p < 22
  congr 2 <;> omega
lemma tr1 (M) : ∑ p, mo M p p=2*∑ a∈range nb, ∑ b∈range nb, DD a b*M a b := by
  refine (spl fun _ p => bi M (CC p) (CC p)).trans ?_
  --> ⊢ ∑ p ∈ range 22, (bi M (CC p) (CC p) + bi M (CC p) (CC p)) = 2 * ∑ a ∈ range nb, ∑ b ∈ range nb, DD a b * M a b
  rw [sum_add_distrib,← two_mul]; simp only [bi,DD,sum_mul]; /-> ⊢ 2 * ∑ x ∈ range 22, ∑ a ∈ range nb, ∑ b ∈ range nb, CC x a * CC x b * M a b = 2 * ∑ x ∈ range nb, ∑ b ∈ range nb, ∑ i ∈ range 22, CC i x * CC i b * M x b -/ rw [s3]
def S4 (f : ℕ → ℕ → ℕ → ℕ → ℝ) := ∑ a∈range nb, ∑ b∈range nb, ∑ c∈range nb, ∑ d∈range nb, f a b c d
macro "sc" : tactic => `(tactic| repeat (with_reducible_and_instances refine sum_congr rfl fun _ _ => ?_))
lemma tr2 (M : ℕ → ℕ → ℝ) (s : ∀ a b, M a b=M b a) : ∑ p, ∑ q, (mo M p p*mo M q q-if sp p=sp q then mo M p q*mo M q p else 0)=S4 fun a b c d => (4*DD a b*DD c d-DD a d*DD b c-DD a c*DD b d)*(M a b*M c d) := by
  have m (f g : ℕ → ℕ → ℝ) : (∑ a∈range nb, ∑ b∈range nb, f a b)*(∑ a∈range nb, ∑ b∈range nb, g a b)=S4 fun a b c d => f a b*g c d := by
    simp only [sum_mul]; /-> ⊢ ∑ x ∈ range nb, ∑ i ∈ range nb, f x i * … = S4 fun a b c d => f a b * g c d -/ simp only [mul_sum,S4]
  have c (f : ℕ → ℕ → ℕ → ℕ → ℕ → ℝ) : ∑ p∈range 22, S4 (f p)=S4 fun a b c d => ∑ p∈range 22, f p a b c d := by
    unfold S4; rw [s3]; sc; /-> x✝³ : ℕ;  x✝² : x✝³ ∈ range nb;  x✝¹ : ℕ;  x✝ : x✝¹ ∈ range nb  ⊢ ∑ p ∈ range 22, ∑ c ∈ range nb, ∑ d ∈ range nb, f p x✝³ x✝¹ c d = ∑ c ∈ range nb, ∑ d ∈ range nb, (fun a b c d => ∑ p ∈ range 22, f p a b c d) x✝³ x✝¹ c d -/ rw [s3]
  have a : ∑ p, ∑ q, mo M p p*mo M q q=S4 fun a b c d => 4*DD a b*DD c d*(M a b*M c d) := by
    rw [← sum_mul_sum,tr1,mul_mul_mul_comm,m]; simp only [S4,mul_sum]; sc; /-> x✝⁷ : ℕ;  x✝⁶ : x✝⁷ ∈ range nb;  x✝⁵ : ℕ;  x✝⁴ : x✝⁵ ∈ range nb;  x✝³ : ℕ;  x✝² : x✝³ ∈ range nb;  x✝¹ : ℕ;  x✝ : x✝¹ ∈ range nb  ⊢ 2 * 2 * (DD x✝⁷ x✝⁵ * M x✝⁷ x✝⁵ * (DD x✝³ x✝¹ * M x✝³ x✝¹)) = 4 * DD x✝⁷ x✝⁵ * DD x✝³ x✝¹ * (M x✝⁷ x✝⁵ * M x✝³ x✝¹) -/ ring
  have b : ∑ p∈range 22, ∑ q∈range 22, bi M (CC p) (CC q)*bi M (CC q) (CC p)=S4 fun a b c d => DD a d*DD b c*(M a b*M c d) := by
    simp only [bi,m,c]; unfold S4; sc; simp only [DD]; rw [sum_mul_sum]; simp only [sum_mul]; sc; /-> x✝¹¹ : ℕ;  x✝¹⁰ : x✝¹¹ ∈ range nb;  x✝⁹ : ℕ;  x✝⁸ : x✝⁹ ∈ range nb;  x✝⁷ : ℕ;  x✝⁶ : x✝⁷ ∈ range nb;  x✝⁵ : ℕ;  x✝⁴ : x✝⁵ ∈ range nb;  x✝³ : ℕ;  x✝² : x✝³ ∈ range 22;  x✝¹ : ℕ;  x✝ : x✝¹ ∈ range 22  ⊢ CC x✝³ x✝¹¹ * CC x✝¹ x✝⁹ * M x✝¹¹ x✝⁹ * (CC x✝¹ x✝⁷ * CC x✝³ x✝⁵ * M x✝⁷ x✝⁵) = CC x✝³ x✝¹¹ * CC x✝³ x✝⁵ * (CC x✝¹ x✝⁹ * CC x✝¹ x✝⁷) * (M x✝¹¹ x✝⁹ * M x✝⁷ x✝⁵) -/ ring
  have d : (S4 fun a b c d => DD a d*DD b c*(M a b*M c d))=S4 fun a b c d => DD a c*DD b d*(M a b*M c d) := by
    refine sum_congr rfl fun a _ => sum_congr rfl fun b _ => sum_comm.trans (sum_congr rfl fun c _ => sum_congr rfl fun d _ => ?_)
    --> a : ℕ;  x✝³ : a ∈ range nb;  b : ℕ;  x✝² : b ∈ range nb;  c : ℕ;  x✝¹ : c ∈ range nb;  d : ℕ
    --> x✝ : d ∈ range nb
    --> ⊢ (fun a b c d => DD a d * DD b c * (M a b * M c d)) a b d c = (fun a b c d => DD a c * DD b d * (M a b * M c d)) a b c d
    simp only [s d c]
  have e (p : Fin 44) := spl fun t q => if sp p=t then bi M (CC (p.val%22)) (CC q)*bi M (CC q) (CC (p.val%22)) else 0
  --> e : ∀ (p : Fin 44), (∑ p_1, if sp p = sp p_1 then bi M (CC (↑p % 22)) (CC (↑p_1 % 22)) * bi M (CC (↑p_1 % 22)) (CC (↑p % 22)) else 0) = ∑ p_1 ∈ range 22, ((if sp p = 0 then bi M (CC (↑p % 22)) (CC p_1) * bi M (CC p_1) (CC (↑p % 22)) else 0) + if sp p = 1 then bi M (CC (↑p % 22)) (CC p_1) * bi M (CC p_1) (CC (↑p % 22)) else 0)
  have f := spl fun t p => ∑ q∈range 22, ((if t=0 then bi M (CC p) (CC q)*bi M (CC q) (CC p) else 0)+if t=1 then bi M (CC p) (CC q)*bi M (CC q) (CC p) else 0)
  simp only [sum_sub_distrib,a]; simp only [mo,e]; rw [f]
  --> ⊢ (S4 fun a b c d => 4 * DD a b * DD c d * (M a b * M c d)) - ∑ p ∈ range 22, (∑ q ∈ range 22, ((if 0 = 0 then bi M (CC p) (CC q) * bi M (CC q) (CC p) else 0) + if 0 = 1 then bi M (CC p) (CC q) * bi M (CC q) (CC p) else 0) + ∑ q ∈ range 22, ((if 1 = 0 then bi M (CC p) (CC q) * bi M (CC q) (CC p) else 0) + if 1 = 1 then bi M (CC p) (CC q) * bi M (CC q) (CC p) else 0)) = …
  simp only [if_true,zero_ne_one,one_ne_zero,if_false,add_zero,zero_add,sum_add_distrib,b]
  --> ⊢ … - ((S4 fun a b c d => DD a d * DD b c * (M a b * M c d)) + S4 fun a b c d => DD a d * DD b c * (M a b * M c d)) = …
  simp only [S4,sub_mul,sum_sub_distrib] at d ⊢; /-> d : ∑ x ∈ range nb, ∑ x_1 ∈ range nb, ∑ x_2 ∈ range nb, ∑ x_3 ∈ range nb, DD x x_3 * DD x_1 x_2 * (M x x_1 * M x_2 x_3) = ∑ x ∈ range nb, ∑ x_1 ∈ range nb, ∑ x_2 ∈ range nb, ∑ x_3 ∈ range nb, DD x x_2 * DD x_1 x_3 * (M x x_1 * M x_2 x_3)  ⊢ (long) -/ linarith
def Ps := sl fun _ => orb bf
lemma Pss : ContDiff ℝ (⊤:ℕ∞) Ps := by
  have this (a:ℕ) : ContDiff ℝ (⊤:ℕ∞) (bf a) := (contDiff_const.mul ((contDiff_id.sub contDiff_const).norm_sq ℝ)).exp
  exact ContDiff.sum fun σ _ => contDiff_const.mul (contDiff_prod fun k _ => ContDiff.sum fun a _ => contDiff_const.mul ((this a).comp (contDiff_apply ℝ _ k)))
lemma Psd (i k x) : pd Ps i k x=sl (fun j => if j=i then orb (fun a => dg (al a) (ct a) k) else orb bf) x := by
  refine HasDerivAt.unique ((Pss.differentiable (by simp) x).hasFDerivAt.hasLineDerivAt (ev i k)) ?_
  --> ⊢ HasDerivAt (fun t => Ps (x + t • ev i k)) (sl … x) 0
  unfold Ps sl
  --> ⊢ HasDerivAt (fun t => ∑ σ ∈ GG, sg σ * ∏ k_1, (fun x => orb bf) k_1 (σ k_1) ((x + t • ev i k) k_1)) (∑ σ ∈ GG, sg σ * ∏ k_1, … k_1 (σ k_1) (x k_1)) 0
  refine HasDerivAt.fun_sum fun σ _ => HasDerivAt.const_mul _ ?_
  --> σ : Pm;  x✝ : σ ∈ GG  ⊢ HasDerivAt (fun t => …) (∏ k_1, …) 0
  have d := (HasDerivAt.fun_sum (u:=range nb) fun a _ => (gad (al a) (ct a) k (x i)).const_mul (CC ((σ i).val%22) a)).mul_const (∏ j∈univ.erase i, orb bf (σ j) (x j))
  --> d : HasDerivAt (fun y => (∑ i_1 ∈ range nb, CC (↑(σ i) % 22) i_1 * ga (al i_1) (ct i_1) (x i + y • EuclideanSpace.single k 1)) * ∏ j ∈ univ.erase i, orb bf (σ j) (x j)) ((∑ i_1 ∈ range nb, CC (↑(σ i) % 22) i_1 * dg (al i_1) (ct i_1) k (x i)) * ∏ j ∈ univ.erase i, orb bf (σ j) (x j)) 0
  refine (d.congr_deriv ?_).congr_of_eventuallyEq (.of_forall fun t => ?_)
  --> ⊢ (∑ i_1 ∈ range nb, CC (↑(σ i) % 22) i_1 * dg (al i_1) (ct i_1) k (x i)) * ∏ j ∈ univ.erase i, orb bf (σ j) (x j) = ∏ k_1, …
  all_goals
    beta_reduce
    rw [← mul_prod_erase univ _ (mem_univ i)]
    exact congrArg₂ _ (by simp [orb,ev,bf]) (prod_congr rfl fun j m => by simp [ev,ne_of_mem_erase m])
def pc (a b : ℕ) := cen (al a) (al b) (ct a) (ct b)
def m3 (t : ℝ) (z : Space) (a b : ℕ) := mc a b t*ga (mu (al a+al b) t) (pc a b) z
lemma mcs (a b t) : mc a b t=mc b a t := by simp only [mc,mu,← ctd]; /-> ⊢ rexp (-(al a * al b / (al a + al b)) * ‖ct a - ct b‖ ^ 2) * vol (al a + al b + t) = rexp (-(al b * al a / (al b + al a)) * ‖ct b - ct a‖ ^ 2) * vol (al b + al a + t) -/ rw [norm_sub_rev,add_comm (al a),mul_comm (al a)]
lemma eeq : eee=S4 tm4 := by
  have D a b : DD a b=DD b a := by simp only [DD,mul_comm]
  have P a b k : PP a b k=PP b a k := by simp only [PP,add_comm]
  have s a b c d : tm4 a b c d=tm4 a b d c := by simp only [tm4,er,MC,ME,mcs d c,P d c,D d c,add_comm (al d) (al c)]; ring
  have t a b c d : tm4 a b c d=tm4 b a c d := by simp only [tm4,er,MC,ME,mcs b a,P b a,D b a,add_comm (al b) (al a)]; ring
  have e a b : tm2 a b=∑ c∈range nb, ∑ d∈range nb, tm4 a b c d := tri _ (s a b) _
  simp only [S4,← e]; rw [← tri tm2 fun a b => by simp only [e,t a b]]
  --> ⊢ eee = ∑ a ∈ range nb, (tm2 a a + 2 * ∑ b ∈ range a, tm2 a b)
  refine sum_congr rfl fun a _ => ?_
  --> a : ℕ;  x✝ : a ∈ range nb
  --> ⊢ tt a a + 2 * ∑ b ∈ range a, tt a b = tm2 a a + 2 * ∑ b ∈ range a, tm2 a b
  rw [sum_congr rfl fun b m => show tt a b=tm2 a b from if_pos (mem_range.1 m).le]; /-> ⊢ tt a a + 2 * (range a).sum (tm2 a) = tm2 a a + 2 * ∑ b ∈ range a, tm2 a b -/ simp [tt]
section
variable (P : ∀ a<nb, 0<al a) (N : ∀ p<22, 0<NN p)
include P
lemma m3i {t} (h : 0<t) (z) : ∀ a<nb, ∀ b<nb, HI (fun y => bf a y*bf b y*ga t z y) (m3 t z a b) := by
  intro a m b n
  --> a : ℕ;  m : a < nb;  b : ℕ;  n : b < nb
  refine ((gg (add_pos (P a m) (P b n)) h (pc a b) z).mul (exp (-mu (al a) (al b)*b2 a b))).cg (fun y => ?_) ?_
  --> y : Space
  --> ⊢ rexp (-mu (al a) (al b) * b2 a b) * (ga (al a + al b) (pc a b) y * ga t z y) = bf a y * bf b y * ga t z y
  · rw [bf,bf,gmul (P a m) (P b n),ctd,pc]; /-> ⊢ rexp (-mu (al a) (al b) * b2 a b) * (ga (al a + al b) (cen (al a) (al b) (ct a) (ct b)) y * ga t z y) = rexp (-mu (al a) (al b) * b2 a b) * ga (al a + al b) (cen (al a) (al b) (ct a) (ct b)) y * ga t z y -/ ring
  --> ⊢ rexp (-mu (al a) (al b) * b2 a b) * ov (al a + al b) t (‖pc a b - z‖ ^ 2) = m3 t z a b
  · rw [norm_sub_rev]; simp only [m3,mc,ov,ga,mu]; /-> ⊢ rexp (-(al a * al b / (al a + al b)) * b2 a b) * (rexp (-((al a + al b) * t / (al a + al b + t)) * ‖z - pc a b‖ ^ 2) * vol (al a + al b + t)) = rexp (-(al a * al b / (al a + al b)) * b2 a b) * vol (al a + al b + t) * rexp (-((al a + al b) * t / (al a + al b + t)) * ‖z - pc a b‖ ^ 2) -/ ring
include N
lemma oo (p q) : HI (fun y => orb bf p y*orb bf q y) (dl p q) :=
  (orbi (g:=bf) (w:=fun _ => 1) (M:=SS) (fun a m b n => (gg (P a m) (P b n) (ct a) (ct b)).cg (by simp [bf]) (by rw [ctd,SS])) p q).cg (by simp) (orth N (by omega) (by omega))
lemma Pn : HI (fun x => Ps x^2) GG.card :=
  ((sl1s (oo P N) (g:=orb bf) (w:=fun _ => 1) (M:=dl) (by simpa using oo P N)).mul (1/44)).cg (fun x => by simp [Ps]) (by simp [dl]; /-> ⊢ 44⁻¹ * (↑(#GG) * 44) = ↑(#GG) -/ ring)
lemma Pa (A t) (h : 0<na t) : HI (fun x => ∑ i, Ps x^2*ga (na t) (nu A) (x i)) (GG.card*att A t) := by
  refine (sl1s (oo P N) (orbi (m3i P h (nu A)))).cg (by simp [Ps]) ?_
  --> ⊢ ↑(#GG) * ∑ p, mo (m3 (na t) (nu A)) p p = ↑(#GG) * att A t
  rw [tr1]; /-> ⊢ ↑(#GG) * (2 * ∑ a ∈ range nb, ∑ b ∈ range nb, DD a b * m3 (na t) (nu A) a b) = ↑(#GG) * att A t -/ simp [att,m3,ga,nsq,Fin.sum_univ_three,sum_range_succ,nu,pc,cen,ct,PP]
lemma Pk : HI (Ki Ps) (GG.card*ekin) := by
  refine (HI.sum univ fun k _ => sl1s (oo P N) (orbi (g:=fun a => dg (al a) (ct a) k) (w:=fun _ => 1) (M:=fun a b => kk (al a) (al b) (ct a) (ct b) k) fun a m b n => by simpa using dgg (P a m) (P b n) _ _ k)).cg (fun x => ?_) ?_
  --> x : X
  --> ⊢ ∑ i, ∑ i_1, sl (fun k => if k = i_1 then orb fun a => dg (al a) (ct a) i else orb bf) x ^ 2 * 1 = Ki Ps x
  · rw [sum_comm]; /-> ⊢ ∑ y, ∑ x_1, sl (fun k => if k = y then orb fun a => dg (al a) (ct a) x_1 else orb bf) x ^ 2 * 1 = Ki Ps x -/ simp only [Ki,Psd,mul_one]
  --> ⊢ ∑ i, ↑(#GG) * ∑ p, mo (fun a b => kk (al a) (al b) (ct a) (ct b) i) p p = ↑(#GG) * ekin
  · simp only [tr1]; simp only [Fin.sum_univ_three,← mul_add,← sum_add_distrib,ekin]
    --> ⊢ ↑(#GG) * (2 * ∑ x ∈ range nb, ∑ x_1 ∈ range nb, DD x x_1 * (kk (al x) (al x_1) (ct x) (ct x_1) 0 + kk (al x) (al x_1) (ct x) (ct x_1) 1 + kk (al x) (al x_1) (ct x) (ct x_1) 2)) = ↑(#GG) * (2 * ∑ a ∈ range nb, ∑ b ∈ range nb, DD a b * (mu (al a) (al b) * (6 - 4 * mu (al a) (al b) * b2 a b) * SS a b))
    refine congrArg _ (congrArg _ ?_); sc; simp only [kk,SS,← ctd,nsq,Fin.sum_univ_three]; /-> x✝³ : ℕ;  x✝² : x✝³ ∈ range nb;  x✝¹ : ℕ;  x✝ : x✝¹ ∈ range nb  ⊢ (long) -/ ring
omit P N in
def e4 (t : ℕ) := S4 fun a b c d => (4*DD a b*DD c d-DD a d*DD b c-DD a c*DD b d)*(MC a b t*MC c d t*ov (ME a b t) (ME c d t) (‖pc a b-pc c d‖^2))
lemma Pe (t) (h : 0<ea t) : HI (fun x => Ps x^2*∑ i, ∑ j∈Iio i, ov (ea t) (ea t) (‖x i-x j‖^2)) (GG.card/2*e4 t) := by
  let F (z : Space) (x : X) := Ps x^2*∑ i, ∑ j∈Iio i, ga (ea t) z (x i)*ga (ea t) z (x j)
  have a z : HI (F z) _ := sl2s (oo P N) (orbi (m3i P h z))
  --> a : ∀ (z : Space), HI (F z) (↑(#GG) * ((∑ p, ∑ q, (mo (m3 (ea t) z) p p * mo (m3 (ea t) z) q q - if sp p = sp q then mo (m3 (ea t) z) p q * mo (m3 (ea t) z) q p else 0)) / 2))
  have p {a b} (m : a∈range nb) (n : b∈range nb) : 0<ME a b t := by
    have := P a (mem_range.1 m); have := P b (mem_range.1 n); unfold ME mu; /-> this✝ : 0 < al a;  this : 0 < al b  ⊢ 0 < (al a + al b) * ea t / (al a + al b + ea t) -/ positivity
  have b : HI (fun z => ∫ x, F z x) (GG.card/2*e4 t) := by
    refine HI.cg (HI.mul (a:=e4 t) (HI.sum _ fun a ma => HI.sum _ fun b mb => HI.sum _ fun c mc => HI.sum _ fun d md => ((gg (p ma mb) (p mc md) (pc a b) (pc c d)).mul (MC a b t*MC c d t)).mul (4*DD a b*DD c d-DD a d*DD b c-DD a c*DD b d)) _) (fun z => ?_) rfl
    --> z : Space
    --> ⊢ ↑(#GG) / 2 * ∑ i ∈ range nb, ∑ i_1 ∈ range nb, ∑ i_2 ∈ range nb, ∑ i_3 ∈ range nb, (4 * DD i i_1 * DD i_2 i_3 - DD i i_3 * DD i_1 i_2 - DD i i_2 * DD i_1 i_3) * (MC i i_1 t * MC i_2 i_3 t * (ga (ME i i_1 t) (pc i i_1) z * ga (ME i_2 i_3 t) (pc i_2 i_3) z)) = ∫ (x : X), F z x
    rw [(a z).2,tr2 _ fun a b => by simp only [m3,mcs a b,pc,cen,add_comm],div_mul_eq_mul_div,mul_div_assoc]
    --> ⊢ ↑(#GG) * ((∑ i ∈ range nb, …) / 2) = ↑(#GG) * ((S4 fun a b c d => (4 * DD a b * DD c d - DD a d * DD b c - DD a c * DD b d) * (m3 (ea t) z a b * m3 (ea t) z c d)) / 2)
    refine congrArg (fun y:ℝ => GG.card*(y/2)) ?_
    --> ⊢ ∑ i ∈ range nb, … = S4 …
    simp only [S4,m3,MC,ME]; sc; /-> x✝⁶ : x✝⁷ ∈ range nb;  x✝⁴ : x✝⁵ ∈ range nb;  x✝² : x✝³ ∈ range nb;  x✝ : x✝¹ ∈ range nb  ⊢ (long) -/ ring
  have c : Continuous (Function.uncurry F) := by have := Pss.continuous; unfold Function.uncurry F ga; /-> this : Continuous Ps  ⊢ Continuous fun a => Ps a.2 ^ 2 * ∑ i, ∑ j < i, rexp (-ea t * ‖a.2 i - a.1‖ ^ 2) * rexp (-ea t * ‖a.2 j - a.1‖ ^ 2) -/ fun_prop
  have n z x : ‖F z x‖=F z x := norm_of_nonneg (mul_nonneg (sq_nonneg _) (sum_nonneg fun _ _ => sum_nonneg fun _ _ => mul_nonneg (exp_pos _).le (exp_pos _).le))
  have i : Integrable (Function.uncurry F) (volume.prod volume) := (integrable_prod_iff c.aestronglyMeasurable).2 ⟨.of_forall fun z => (a z).1,by simpa only [Function.uncurry,n] using b.1⟩
  refine HI.cg (f:=fun x => ∫ z, F z x) ⟨i.integral_prod_right,(integral_integral_swap i).symm⟩ (fun x => ?_) b.2
  --> x : X  ⊢ ∫ (z : Space), F z x = Ps x ^ 2 * ∑ i, ∑ j < i, ov (ea t) (ea t) (‖x i - x j‖ ^ 2)
  simp only [F,gas _ _ (x _)]
  --> ⊢ ∫ (z : Space), Ps x ^ 2 * ∑ x_1, ∑ x_2 < x_1, ga (ea t) (x x_1) z * ga (ea t) (x x_2) z = …
  exact ((HI.sum _ fun i _ => HI.sum _ fun j _ => gg h h (x i) (x j)).mul _).2
lemma Pv (E : ∀ t<Numerics.ne, 0<ea t) (Q : ∀ t<nn, 0<na t) : HI (fun x => Pot we wn x*Ps x^2) (GG.card*(enuc+eee/2-∑ A∈range 13, ZZ A*∑ t∈range nn, nc t*att A t)) := by
  have a : HI (fun x => (∑ i, ∑ j∈Iio i, we ‖x i-x j‖)*Ps x^2) (GG.card/2*eee) := by
    refine (HI.sum _ fun t m => (Pe P N t (E t (mem_range.1 m))).mul (ec t)).cg (fun x => ?_) ?_
    --> x : X
    --> ⊢ ∑ i ∈ range ne, ec i * (Ps x ^ 2 * ∑ i_1, ∑ j < i_1, ov (ea i) (ea i) (‖x i_1 - x j‖ ^ 2)) = …
    · simp only [we,mul_sum,sum_mul]; rw [sum_comm]; sc; rw [sum_comm]; sc; /-> x✝⁵ : Fin 44;  x✝⁴ : x✝⁵ ∈ univ;  x✝³ : Fin 44;  x✝² : x✝³ ∈ Iio x✝⁵;  x✝¹ : ℕ;  x✝ : x✝¹ ∈ range ne  ⊢ ec x✝¹ * (Ps x ^ 2 * ov (ea x✝¹) (ea x✝¹) (‖x x✝⁵ - x x✝³‖ ^ 2)) = ec x✝¹ * ov (ea x✝¹) (ea x✝¹) (‖x x✝⁵ - x x✝³‖ ^ 2) * Ps x ^ 2 -/ ring
    --> ⊢ ∑ i ∈ range ne, ec i * (↑(#GG) / 2 * e4 i) = ↑(#GG) / 2 * eee
    · have e a b c d : ∑ k∈range 3, (PP a b k-PP c d k)^2=‖pc a b-pc c d‖^2 := by simp [nsq,Finset.sum_range,pc,cen,ct,PP]
      simp only [eeq,e4,S4,tm4,e,er,mul_sum]; rw [s3]; sc; rw [s3]; sc; /-> x✝⁹ : ℕ;  x✝⁸ : x✝⁹ ∈ range nb;  x✝⁷ : ℕ;  x✝⁶ : x✝⁷ ∈ range nb;  x✝⁵ : ℕ;  x✝⁴ : x✝⁵ ∈ range nb;  x✝³ : ℕ;  x✝² : x✝³ ∈ range nb;  x✝¹ : ℕ;  x✝ : x✝¹ ∈ range ne  ⊢ (long) -/ ring
  have b : HI (fun x => (∑ i, ∑ A∈range 13, ZZ A*wn ‖x i-nu A‖)*Ps x^2) (GG.card*∑ A∈range 13, ZZ A*∑ t∈range nn, nc t*att A t) := by
    refine (HI.sum (range 13) fun A _ => HI.sum _ fun t m => (Pa P N A t (Q t (mem_range.1 m))).mul (ZZ A*nc t)).cg (fun x => ?_) ?_
    --> x : X
    --> ⊢ ∑ i ∈ range 13, ∑ i_1 ∈ range nn, ZZ i * nc i_1 * ∑ i_2, Ps x ^ 2 * ga (na i_1) (nu i) (x i_2) = …
    · simp only [wn,ga,mul_sum,sum_mul]; symm; rw [sum_comm]; sc; rw [sum_comm]; sc; /-> x✝⁵ : ℕ;  x✝⁴ : x✝⁵ ∈ range 13;  x✝³ : ℕ;  x✝² : x✝³ ∈ range nn;  x✝¹ : Fin 44;  x✝ : x✝¹ ∈ univ  ⊢ ZZ x✝⁵ * (nc x✝³ * rexp (-na x✝³ * ‖x x✝¹ - nu x✝⁵‖ ^ 2)) * Ps x ^ 2 = ZZ x✝⁵ * nc x✝³ * (Ps x ^ 2 * rexp (-na x✝³ * ‖x x✝¹ - nu x✝⁵‖ ^ 2)) -/ ring
    --> ⊢ ∑ i ∈ range 13, ∑ i_1 ∈ range nn, ZZ i * nc i_1 * (↑(#GG) * att i i_1) = ↑(#GG) * …
    · simp only [mul_sum]; sc; /-> x✝³ : ℕ;  x✝² : x✝³ ∈ range 13;  x✝¹ : ℕ;  x✝ : x✝¹ ∈ range nn  ⊢ ZZ x✝³ * nc x✝¹ * (↑(#GG) * att x✝³ x✝¹) = ↑(#GG) * (ZZ x✝³ * (nc x✝¹ * att x✝³ x✝¹)) -/ ring
  exact ((((Pn P N).mul enuc).add a).sub b).cg (fun x => by rw [Pot,sum_sub_distrib]; ring) (by ring)
end
lemma cut {W : X → ℝ} (wc : Continuous W) {a b c K : ℝ} (hk : HI (Ki Ps) a) (hv : HI (fun x => W x*Ps x^2) b) (hn : HI (fun x => Ps x^2) c) (l : K*a+b<0) :
    ∃ u, Test u ∧ Pauli 22 u ∧ ∃ e<0, HI (fun x => K*Ki u x+W x*u x^2) e := by
  obtain ⟨χ,T,z,o,sy⟩ : ∃ χ, Test χ ∧ χ 0=1 ∧ (∀ x, χ x^2 ≤ 1) ∧ ∀ (σ : Pm) x, χ (x ∘ σ)=χ x := by
    let B : ContDiffBump (0:Space) := ⟨1,2,one_pos,one_lt_two⟩
    refine ⟨fun x => ∏ i, B (x i),⟨contDiff_prod fun i _ => B.contDiff.comp (contDiff_apply ℝ _ i),?_⟩,prod_eq_one fun i _ => B.one_of_mem_closedBall (by simp [B]),fun x => pow_le_one₀ (prod_nonneg fun _ _ => B.nonneg) (prod_le_one (fun _ _ => B.nonneg) fun _ _ => B.le_one),fun σ x => Equiv.prod_comp σ fun i => B (x i)⟩
    --> ⊢ HasCompactSupport fun x => ∏ i, ↑B (x i)
    exact .of_support_subset_isCompact (isCompact_univ_pi fun _ => B.hasCompactSupport) fun x h i _ => subset_tsupport _ (prod_ne_zero_iff.1 h i (mem_univ _))
  let s (n : ℕ) : ℝ := 1/(n+1)
  have st : Tendsto s atTop (𝓝 0) := tendsto_one_div_add_atTop_nhds_zero_nat
  have s1 n : ‖s n‖ ≤ 1 := by unfold s; rw [norm_of_nonneg (by positivity),div_le_one (by positivity)]; /-> ⊢ 1 ≤ ↑n + 1 -/ simp
  let u n (x : X) := χ (s n • x)*Ps x
  have U n : Test (u n) := ⟨(T.s.comp (contDiff_const_smul _)).mul Pss,(T.c.comp_smul (show s n≠0 by unfold s; positivity)).mul_right⟩
  have xt (x : X) : Tendsto (fun n => s n • x) atTop (𝓝 0) := by simpa using st.smul_const x
  have ct (x : X) : Tendsto (fun n => χ (s n • x)) atTop (𝓝 1) := z ▸ (T.s.continuous.tendsto 0).comp (xt x)
  have d n i k x : pd (u n) i k x=χ (s n • x)*pd Ps i k x+Ps x*(s n*pd χ i k (s n • x)) := by
    have : HasFDerivAt (u n) _ x := ((T.s.differentiable (by simp) _).hasFDerivAt.comp x ((hasFDerivAt_id x).const_smul (s n))).mul (Pss.differentiable (by simp) x).hasFDerivAt
    --> this : HasFDerivAt (u n) ((χ ∘ (s n • id)) x • fderiv ℝ Ps x + Ps x • fderiv ℝ χ ((s n • id) x) ∘SL (s n • ContinuousLinearMap.id ℝ X)) x
    rw [pd,this.fderiv]; /-> ⊢ ((χ ∘ (s n • id)) x • fderiv ℝ Ps x + Ps x • fderiv ℝ χ ((s n • id) x) ∘SL (s n • ContinuousLinearMap.id ℝ X)) (ev i k) = … -/ simp [pd]
  choose C hC using fun i k => (pdc T.s i k).bounded_above_of_compact_support (T.c.fderiv_apply ℝ (ev i k))
  --> C : Fin 44 → Fin 3 → ℝ;  hC : ∀ (i : Fin 44) (k : Fin 3) (x : X), ‖pd χ i k x‖ ≤ C i k
  have i1 n : Integrable (Ki (u n)) := integrable_finset_sum _ fun i _ => integrable_finset_sum _ fun k _ => (U n).ipd i k
  have i2 n : Integrable fun x => W x*u n x^2 := (U n).int (wc.mul ((U n).s.continuous.pow 2)) (by simp +contextual)
  have t1 := (dct (g:=Ki Ps) (fun n => (i1 n).1) ((hk.mul 2).add (hn.mul (∑ i, ∑ k, 2*C i k^2))).1 (.of_forall fun x => ⟨fun n => by
    --> x : X;  n : ℕ  ⊢ ‖Ki (u n) x‖ ≤ 2 * Ki Ps x + (∑ i, ∑ k, 2 * C i k ^ 2) * Ps x ^ 2
    simp only [Ki,mul_sum,sum_mul,← sum_add_distrib]
    --> ⊢ ‖∑ i, ∑ k, pd (u n) i k x ^ 2‖ ≤ ∑ x_1, ∑ x_2, (2 * pd Ps x_1 x_2 x ^ 2 + 2 * C x_1 x_2 ^ 2 * Ps x ^ 2)
    refine norm_sum_le_of_le _ fun i _ => norm_sum_le_of_le _ fun k _ => ?_
    --> i : Fin 44;  x✝¹ : i ∈ univ;  k : Fin 3;  x✝ : k ∈ univ
    --> ⊢ ‖pd (u n) i k x ^ 2‖ ≤ 2 * pd Ps i k x ^ 2 + 2 * C i k ^ 2 * Ps x ^ 2
    rw [norm_of_nonneg (sq_nonneg _),d]
    --> ⊢ (χ (s n • x) * pd Ps i k x + Ps x * (s n * pd χ i k (s n • x))) ^ 2 ≤ …
    have := pow_le_pow_left₀ (norm_nonneg _) (norm_mul_le_of_le (s1 n) (hC i k (s n • x))) 2
    --> this : ‖s n * pd χ i k (s n • x)‖ ^ 2 ≤ (1 * C i k) ^ 2
    rw [norm_eq_abs,sq_abs] at this
    --> this : (s n * pd χ i k (s n • x)) ^ 2 ≤ (1 * C i k) ^ 2
    linarith [mul_le_mul_of_nonneg_left this (sq_nonneg (Ps x)),mul_le_mul_of_nonneg_left (o (s n • x)) (sq_nonneg (pd Ps i k x)),sq_nonneg (χ (s n • x)*pd Ps i k x-Ps x*(s n*pd χ i k (s n • x)))],
    tendsto_finset_sum _ fun i _ => tendsto_finset_sum _ fun k _ => by
      --> x : X;  i : Fin 44;  x✝¹ : i ∈ univ;  k : Fin 3;  x✝ : k ∈ univ
      --> ⊢ Tendsto (fun x_1 => pd (u x_1) i k x ^ 2) atTop (𝓝 (pd Ps i k x ^ 2))
      simpa [d] using (((ct x).mul_const (pd Ps i k x)).add ((st.mul (((pdc T.s i k).tendsto 0).comp (xt x))).const_mul (Ps x))).pow 2⟩)).2
  --> t1 : Tendsto (fun n => ∫ (x : X), Ki (u n) x) atTop (𝓝 (∫ (x : X), Ki Ps x))
  have t2 := (dct (g:=fun x => W x*Ps x^2) (fun n => (i2 n).1) hv.1.norm (.of_forall fun x => ⟨fun n => by
    --> x : X;  n : ℕ  ⊢ ‖W x * u n x ^ 2‖ ≤ ‖W x * Ps x ^ 2‖
    rw [show W x*u n x^2=W x*Ps x^2*χ (s n • x)^2 by unfold u; ring,norm_mul,norm_of_nonneg (sq_nonneg _)]
    --> ⊢ ‖W x * Ps x ^ 2‖ * χ (s n • x) ^ 2 ≤ ‖W x * Ps x ^ 2‖
    exact mul_le_of_le_one_right (norm_nonneg _) (o _),by simpa [u] using (((ct x).mul_const (Ps x)).pow 2).const_mul (W x)⟩)).2
  --> t2 : Tendsto (fun n => ∫ (x : X), W x * u n x ^ 2) atTop (𝓝 (∫ (x : X), W x * Ps x ^ 2))
  rw [hk.2] at t1; rw [hv.2] at t2
  --> t1 : Tendsto (fun n => ∫ (x : X), Ki (u n) x) atTop (𝓝 a)
  --> t2 : Tendsto (fun n => ∫ (x : X), W x * u n x ^ 2) atTop (𝓝 b)
  obtain ⟨n,h⟩ := (((t1.const_mul K).add t2).eventually (gt_mem_nhds l)).exists
  --> n : ℕ;  h : (K * ∫ (x : X), Ki (u n) x) + ∫ (x : X), W x * u n x ^ 2 < 0
  refine ⟨u n,U n,fun i j a b x => ?_,_,h,(HI.mul ⟨i1 n,rfl⟩ K).add ⟨i2 n,rfl⟩⟩
  --> hk : HI (Ki Ps) a✝;  hv : HI (fun x => W x * Ps x ^ 2) b✝;  l : K * a✝ + b✝ < 0
  --> t1 : Tendsto (fun n => ∫ (x : X), Ki (u n) x) atTop (𝓝 a✝)
  --> t2 : Tendsto (fun n => ∫ (x : X), W x * u n x ^ 2) atTop (𝓝 b✝);  i j : Fin 44;  a : i ≠ j
  --> b : ↑i < 22 ↔ ↑j < 22;  x : Fin 44 → Space  ⊢ u n (x ∘ ⇑(Equiv.swap i j)) = -u n x
  exact (congrArg₂ (·*·) (sy (Equiv.swap i j) (s n • x)) (slp (orb bf) i j a b x)).trans (mul_neg _ _)
lemma nrm {u} (T : Test u) (p : Pauli 22 u) {E} (h : Sy.energy u<E*∫ x, u x^2) : ∃ v, Sy.IsState v ∧ Sy.energy v<E := by
  have n : 0<∫ x, u x^2 := by
    by_cases z : u=fun _ => 0
    --> z : u = fun x => 0
    · simp [z,Particles.energy,kinetic] at h
    --> z : ¬u = fun x => 0
    obtain ⟨x,z⟩ := Function.ne_iff.1 z
    --> x : X;  z : u x ≠ 0
    exact integral_pos_of_integrable_nonneg_nonzero (x:=x) (T.s.continuous.pow 2) (T.int (T.s.continuous.pow 2) (by simp)) (fun x => sq_nonneg _) (pow_ne_zero 2 z)
  obtain ⟨c,e⟩ : ∃ c:ℝ, c^2=(∫ x, u x^2)⁻¹ := ⟨_,sq_sqrt (inv_pos.2 n).le⟩
  refine ⟨fun x => c*u x,⟨contDiff_const.mul T.s,T.c.mul_left,fun i j a b x => by simp only [p i j a b x,mul_neg],by simp only [mul_pow,integral_const_mul,e,inv_mul_cancel₀ n.ne']⟩,?_⟩
  --> ⊢ (Sy.energy fun x => c * u x) < E
  have : Sy.energy (fun x => c*u x)=c^2*Sy.energy u := by
    simp only [Particles.energy,← integral_const_mul,kinetic,fderiv_const_mul (T.s.differentiable (by simp) _),ContinuousLinearMap.smul_apply,smul_eq_mul,mul_pow,mul_add,mul_sum,mul_div_assoc,mul_left_comm (Sy.potential _)]
  rwa [this,e,inv_mul_lt_iff₀' n]
def hh (A : ℕ) (r : ℝ) := ∑ k∈range 16, hc A k*max (hk A k-r) 0^2
def hd (A : ℕ) (r : ℝ) := ∑ k∈range 16, hc A k*max (hk A k-r) 0
def BB (A : ℕ) (r : ℝ) := hh A r/r-hd A r-hh A r^2/2
lemma dmax (r : ℝ) : HasDerivAt (fun r:ℝ => max r 0^2) (2*max r 0) r := …  -- left out, as it's proved elsewhere
def JJ (u : X → ℝ) (i : Fin 44) (A : ℕ) (x : X) (y : Space) := u x^2*(-2*hd A ‖y‖+hh A ‖y‖*2/‖y‖)+cr u i (hh A) x y ‖y‖
lemma Ji {u i L} (T : Test u) (R : Rel' i L) (A) : HI (fun x => JJ u i A x (L x)) 0 := by
  have b k (r:ℝ) (h : 0<r) : ‖max (hk A k-r) 0‖ ≤ max (hk A k) 0 := by rw [norm_of_nonneg (le_max_right _ _)]; gcongr; /-> ⊢ hk A k - r ≤ hk A k -/ linarith
  refine ibp T R (h:=hh A) (g:=fun r => -2*hd A r) (fun r => ?_) (by unfold hd; /-> ⊢ Continuous fun r => -2 * ∑ k ∈ range 16, hc A k * max (hk A k - r) 0 -/ fun_prop)
    (fun r h => norm_sum_le_of_le _ fun k _ => norm_mul_le_of_le le_rfl ((norm_pow _ 2).le.trans (pow_le_pow_left₀ (norm_nonneg _) (b k r h) 2)))
    (fun r h => norm_mul_le_of_le le_rfl (norm_sum_le_of_le _ fun k _ => norm_mul_le_of_le le_rfl (b k r h)))
  --> r : ℝ  ⊢ HasDerivAt (hh A) (-2 * hd A r) r
  rw [hd,mul_sum]
  --> ⊢ HasDerivAt (hh A) (∑ i ∈ range 16, -2 * (hc A i * max (hk A i - r) 0)) r
  exact HasDerivAt.fun_sum fun k _ => (((dmax _).comp r ((hasDerivAt_id' r).const_sub (hk A k))).const_mul (hc A k)).congr_deriv (by ring)
lemma Jl (u i A x) {y} (z : 0<‖y‖) : 2*BB A ‖y‖*u x^2 ≤ ∑ k, pd u i k x^2+JJ u i A x y := by
  have e : ∑ k, (y k/‖y‖)^2=1 := by simp only [div_pow,← sum_div,← nsq]; /-> ⊢ ‖y‖ ^ 2 / ‖y‖ ^ 2 = 1 -/ exact div_self (by positivity)
  have p : 0 ≤ ∑ k, (pd u i k x+u x*hh A ‖y‖*(y k/‖y‖))^2 := by positivity
  simp only [JJ,cr,BB,Fin.sum_univ_three] at *
  --> e : (y.ofLp 0 / ‖y‖) ^ 2 + (y.ofLp 1 / ‖y‖) ^ 2 + (y.ofLp 2 / ‖y‖) ^ 2 = 1
  --> p : 0 ≤ (pd u i 0 x + u x * hh A ‖y‖ * (y.ofLp 0 / ‖y‖)) ^ 2 + (pd u i 1 x + u x * hh A ‖y‖ * (y.ofLp 1 / ‖y‖)) ^ 2 + (pd u i 2 x + u x * hh A ‖y‖ * (y.ofLp 2 / ‖y‖)) ^ 2
  --> ⊢ 2 * (hh A ‖y‖ / ‖y‖ - hd A ‖y‖ - hh A ‖y‖ ^ 2 / 2) * u x ^ 2 ≤ pd u i 0 x ^ 2 + pd u i 1 x ^ 2 + pd u i 2 x ^ 2 + (u x ^ 2 * (-2 * hd A ‖y‖ + hh A ‖y‖ * 2 / ‖y‖) + (2 * u x * pd u i 0 x * (hh A ‖y‖ * (y.ofLp 0 / ‖y‖)) + 2 * u x * pd u i 1 x * (hh A ‖y‖ * (y.ofLp 1 / ‖y‖)) + 2 * u x * pd u i 2 x * (hh A ‖y‖ * (y.ofLp 2 / ‖y‖))))
  linear_combination p+(u x*hh A ‖y‖)^2*e
lemma hz {A r} (h : ∀ k<16, hk A k ≤ r) : hh A r=0 ∧ hd A r=0 := by
  constructor <;> exact sum_eq_zero fun k m => by simp [h k (mem_range.1 m)]
lemma bin {r:ℝ} (p : 0<r) (h : r ≤ 60) : ∃ k<400000, 0 ≤ gr k ∧ gr k ≤ r ∧ r ≤ gr (k+1) := by
  have this (n:ℕ) : r ≤ gr n → ∃ k<n, 0 ≤ gr k ∧ gr k ≤ r ∧ r ≤ gr (k+1) := by
    induction n with
    --> ⊢ r ≤ gr 0 → ∃ k < 0, 0 ≤ gr k ∧ gr k ≤ r ∧ r ≤ gr (k + 1)
    | zero => simp [gr,p]
    | succ n ih =>
      --> ih : r ≤ gr n → ∃ k < n, 0 ≤ gr k ∧ gr k ≤ r ∧ r ≤ gr (k + 1)
      --> ⊢ r ≤ gr (n + 1) → ∃ k < n + 1, 0 ≤ gr k ∧ gr k ≤ r ∧ r ≤ gr (k + 1)
      intro h
      --> h : r ≤ gr (n + 1)
      rcases le_total r (gr n) with a|a
      --> a : r ≤ gr n
      · obtain ⟨k,l,m⟩ := ih a; /-> k : ℕ;  l : k < n;  m : 0 ≤ gr k ∧ gr k ≤ r ∧ r ≤ gr (k + 1) -/ exact ⟨k,by omega,m⟩
      --> a : gr n ≤ r
      · exact ⟨n,by omega,by unfold gr; positivity,a,h⟩
  exact this _ (by norm_num [gr,h])
lemma betw (c:ℝ) {a x b:ℝ} (p : a ≤ x) (q : x ≤ b) : min (c*b) (c*a) ≤ c*x ∧ c*x ≤ max (c*b) (c*a) := by
  rcases le_total 0 c with h|h
  · exact ⟨min_le_of_right_le (by nlinarith),le_max_of_le_left (by nlinarith)⟩
  · exact ⟨min_le_of_left_le (by nlinarith),le_max_of_le_right (by nlinarith)⟩
lemma Bb {A} {l u r z c:ℝ} (p : 0<r) (a : l ≤ r) (b : r ≤ u) (zp : 0 ≤ z) (h : 0 ≤ ends (hl A l u-z*exp (-0.25*l)) (c-hr A l u) l u) : z*yu 0.25 r ≤ BB A r+c := by
  have h1 : hl A l u ≤ hh A r := sum_le_sum fun k _ => (betw _ (by gcongr) (by gcongr)).1
  have h2 : hh A r ≤ hu A l u := sum_le_sum fun k _ => (betw _ (by gcongr) (by gcongr)).2
  have h3 : hd A r+hh A r^2/2 ≤ hr A l u := add_le_add (sum_le_sum fun k _ => (betw _ (by gcongr) (by gcongr)).2)
    (div_le_div_of_nonneg_right (sq_le_sq' (by linarith [le_max_left (-hl A l u) (hu A l u)]) (le_max_of_le_right h2)) two_pos.le)
  have h4 := (betw (c-hr A l u) a b).1
  --> h4 : min ((c - hr A l u) * u) ((c - hr A l u) * l) ≤ (c - hr A l u) * r
  have h5 : z*exp (-0.25*r) ≤ z*exp (-0.25*l) := mul_le_mul_of_nonneg_left (exp_le_exp.2 (by linarith)) zp
  rw [ends,min_comm] at h
  --> h : 0 ≤ hl A l u - z * rexp (-0.25 * l) + min ((c - hr A l u) * u) ((c - hr A l u) * l)
  have : (z*exp (-0.25*r)-hh A r)/r ≤ c-hr A l u := by rw [div_le_iff₀ p]; /-> ⊢ z * rexp (-0.25 * r) - hh A r ≤ (c - hr A l u) * r -/ linarith
  unfold yu BB; /-> ⊢ z * (rexp (-0.25 * r) / r) ≤ hh A r / r - hd A r - hh A r ^ 2 / 2 + c -/ linear_combination this+h3
lemma yum {m a b:ℝ} (h : 0 < m) (p : 0<a) (l : a ≤ b) : yu m b ≤ yu m a := div_le_div₀ (exp_pos _).le (exp_le_exp.2 (by nlinarith)) p l
lemma yup (m) {r} (p : 0<r) : 0<yu m r := by unfold yu; positivity
lemma q0 : (0:ℝ)<0.25 := by norm_num
lemma ovp (a b s) : 0 ≤ ov a b s := by unfold ov vol; positivity
lemma ovm {a b r s:ℝ} (p : 0<a) (q : 0<b) (z : 0 ≤ r) (l : r ≤ s) : ov a b (s^2) ≤ ov a b (r^2) := by simp only [ov,vol,neg_mul]; gcongr
lemma good : ∀ᵐ x : X, (∀ i A, 0<‖x i-nu A‖) ∧ ∀ i j, j≠i → 0<‖x i-x j‖ := by
  simp only [eventually_and,ae_all_iff]; /-> ⊢ (∀ (i : Fin 44) (i_1 : ℕ), ∀ᵐ (a : X), 0 < ‖a i - nu i_1‖) ∧ ∀ (i i_1 : Fin 44), i_1 ≠ i → ∀ᵐ (a : X), 0 < ‖a i - a i_1‖ -/ exact ⟨fun i A => (rel1 i _).z,fun i j h => (rel2 h).z⟩
set_option hygiene false in
macro "facts" : tactic => `(tactic| (have F' := F; simp only [Facts,Finset.mem_range] at F'; obtain ⟨f1,f2,f3,f4,f5,f6,f7,f8,f9,f10,f11,f12⟩ := F'))
section
variable (F : Facts)
include F
lemma fits {r} (p : 0<r) : wl r ≤ yu 0.25 r+0.0001 ∧ wn r ≤ yu 0.25 r+0.00001 ∧ yu 0.25 r ≤ we r+0.0001+BB 13 r/100000 := by
  facts
  --> f1 : ∀ t < 6, 0 < la t ∧ 0 < lc t ∧ ∀ A < 13, 0 < lb t A ∧ 0 < ls t A
  --> f2 : ∀ A < 13, 0 < rad A ∧ rad A < 60 ∧ 0 < tq A ∧ 0 < tm A ∧ 0 < ZZ A ∧ ZZ A * yu 0.25 60 < td A ∧ (∀ k < 16, hk A k ≤ rad A) ∧ (∀ B < 13, B = A ∨ rad A + rad B < √(d2 A B)) ∧ (td A + ∑ B ∈ range 13, if B = A then 0 else env B (60 + rad B - rad A)) < lam
  --> f3 : ∀ k < 400000, ∀ A < 13, 0 ≤ ends (hl A (gr k) (gr (k + 1)) - ZZ A * rexp (-0.25 * gr k)) (lam + ph A (gr (k + 1)) - oth A (gr k) (gr (k + 1)) - hr A (gr k) (gr (k + 1))) (gr k) (gr (k + 1)) ∧ (gr (k + 1) < rad A ∨ 0 < gr k ∧ ZZ A * yu 0.25 (gr k) ≤ ph A (gr (k + 1)) + env A (gr (k + 1)))
  --> f4 : ∀ t < ne, 0 < ea t ∧ 0 < ec t;  f5 : ∀ t < nn, 0 < na t ∧ 0 < nc t
  --> f6 : wn 60 < 1e-5 ∧ yu 0.25 60 < 1e-4 ∧ ∀ k < 16, hk 13 k ≤ 60
  --> f7 : ∀ k < 400000, wn (gr k) ≤ yu 0.25 (gr (k + 1)) + 1e-5 ∧ 0 ≤ ends (hl 13 (gr k) (gr (k + 1)) - 100000 * rexp (-0.25 * gr k)) (100000 * (we (gr (k + 1)) + 1e-4) - hr 13 (gr k) (gr (k + 1))) (gr k) (gr (k + 1))
  --> f8 : wl 60 < 1e-4 ∧ ∀ k < 400000, wl (gr k) ≤ yu 0.25 (gr (k + 1)) + 1e-4
  --> f9 : -528.814 ≤ enuc - 946e-4 - 44 * lam - ∑ t ∈ range 6, lc t * cst t;  f10 : ∀ a < nb, 0 < al a
  --> f11 : ∀ p < 22, 0 < NN p
  --> f12 : 0.50022 * ekin + eee / 2 - ∑ A ∈ range 13, ZZ A * ∑ t ∈ range nn, nc t * att A t + enuc + 0.11396 < -220.030 ∧ True
  have a {l} (z : 0 ≤ l) (h : l ≤ r) : wl r ≤ wl l := sum_le_sum fun t m => have f := f1 t (mem_range.1 m); mul_le_mul_of_nonneg_left (ovm f.1 f.1 z h) f.2.1.le
  have b {l} (z : 0 ≤ l) (h : l ≤ r) : wn r ≤ wn l := sum_le_sum fun t m => by
    --> l : ℝ;  z : 0 ≤ l;  h : l ≤ r;  t : ℕ;  m : t ∈ range nn
    --> ⊢ nc t * rexp (-na t * r ^ 2) ≤ nc t * rexp (-na t * l ^ 2)
    obtain ⟨_,_⟩ := f5 t (mem_range.1 m); simp only [neg_mul]; /-> left✝ : 0 < na t;  right✝ : 0 < nc t  ⊢ nc t * rexp (-(na t * r ^ 2)) ≤ nc t * rexp (-(na t * l ^ 2)) -/ gcongr
  rcases le_total r 60 with h|h
  --> h : r ≤ 60
  · obtain ⟨k,m,z,l,u⟩ := bin p h
    --> k : ℕ;  m : k < 400000;  z : 0 ≤ gr k;  l : gr k ≤ r;  u : r ≤ gr (k + 1)
    have c : we (gr (k+1)) ≤ we r := sum_le_sum fun t m => have f := f4 t (mem_range.1 m); mul_le_mul_of_nonneg_left (ovm f.1 f.1 p.le u) f.2.le
    refine ⟨?_,?_,?_⟩ <;> linarith [a z l,b z l,yum q0 p u,f8.2 k m,(f7 k m).1,Bb p l u (by norm_num) (f7 k m).2]
  --> h : 60 ≤ r
  · have c : 0 ≤ we r := sum_nonneg fun t m => mul_nonneg (f4 t (mem_range.1 m)).2.le (ovp _ _ _)
    have d : BB 13 r=0 := by simp [BB,hz fun k m => (f6.2.2 k m).trans h]
    refine ⟨?_,?_,?_⟩ <;> linarith [a (by norm_num) h,b (by norm_num) h,yum q0 (by norm_num) h,f8.1,f6.1,f6.2.1,yup 0.25 p]
lemma one (u i x) (y : Space) (z : ∀ A, 0<‖y-nu A‖) : 0 ≤ ∑ k, pd u i k x^2+∑ A∈range 13, JJ u i A x (y-nu A)+2*(lam+∑ A∈range 13, (ph A ‖y-nu A‖-ZZ A*yu 0.25 ‖y-nu A‖))*u x^2 := by
  facts
  --> f1 : ∀ t < 6, 0 < la t ∧ 0 < lc t ∧ ∀ A < 13, 0 < lb t A ∧ 0 < ls t A
  --> f2 : ∀ A < 13, 0 < rad A ∧ rad A < 60 ∧ 0 < tq A ∧ 0 < tm A ∧ 0 < ZZ A ∧ ZZ A * yu 0.25 60 < td A ∧ (∀ k < 16, hk A k ≤ rad A) ∧ (∀ B < 13, B = A ∨ rad A + rad B < √(d2 A B)) ∧ (td A + ∑ B ∈ range 13, if B = A then 0 else env B (60 + rad B - rad A)) < lam
  --> f3 : ∀ k < 400000, ∀ A < 13, 0 ≤ ends (hl A (gr k) (gr (k + 1)) - ZZ A * rexp (-0.25 * gr k)) (lam + ph A (gr (k + 1)) - oth A (gr k) (gr (k + 1)) - hr A (gr k) (gr (k + 1))) (gr k) (gr (k + 1)) ∧ (gr (k + 1) < rad A ∨ 0 < gr k ∧ ZZ A * yu 0.25 (gr k) ≤ ph A (gr (k + 1)) + env A (gr (k + 1)))
  --> f4 : ∀ t < ne, 0 < ea t ∧ 0 < ec t;  f5 : ∀ t < nn, 0 < na t ∧ 0 < nc t
  --> f6 : wn 60 < 1e-5 ∧ yu 0.25 60 < 1e-4 ∧ ∀ k < 16, hk 13 k ≤ 60
  --> f7 : ∀ k < 400000, wn (gr k) ≤ yu 0.25 (gr (k + 1)) + 1e-5 ∧ 0 ≤ ends (hl 13 (gr k) (gr (k + 1)) - 100000 * rexp (-0.25 * gr k)) (100000 * (we (gr (k + 1)) + 1e-4) - hr 13 (gr k) (gr (k + 1))) (gr k) (gr (k + 1))
  --> f8 : wl 60 < 1e-4 ∧ ∀ k < 400000, wl (gr k) ≤ yu 0.25 (gr (k + 1)) + 1e-4
  --> f9 : -528.814 ≤ enuc - 946e-4 - 44 * lam - ∑ t ∈ range 6, lc t * cst t;  f10 : ∀ a < nb, 0 < al a
  --> f11 : ∀ p < 22, 0 < NN p
  --> f12 : 0.50022 * ekin + eee / 2 - ∑ A ∈ range 13, ZZ A * ∑ t ∈ range nn, nc t * att A t + enuc + 0.11396 < -220.030 ∧ True
  choose r0 r6 qp mp zp tl kn dj far using f2
  --> r0 : ∀ A < 13, 0 < rad A;  r6 : ∀ A < 13, rad A < 60;  qp : ∀ A < 13, 0 < tq A
  --> mp : ∀ A < 13, 0 < tm A;  zp : ∀ A < 13, 0 < ZZ A;  tl : ∀ A < 13, ZZ A * yu 0.25 60 < td A
  --> kn : ∀ A < 13, ∀ k < 16, hk A k ≤ rad A;  dj : ∀ A < 13, ∀ B < 13, B = A ∨ rad A + rad B < √(d2 A B)
  --> far : ∀ A < 13, (td A + ∑ B ∈ range 13, if B = A then 0 else env B (60 + rad B - rad A)) < lam
  have pm {A r s} (m : A<13) (z : 0 ≤ r) (l : r ≤ s) : ph A s ≤ ph A r := sum_le_sum fun t n =>
    have f := f1 t (mem_range.1 n); mul_le_mul_of_nonneg_left (mul_le_mul_of_nonneg_left (ovm f.1 (f.2.2 A m).1 z l) (f.2.2 A m).2.le) f.2.1.le
  have pp {A} (m : A<13) r : 0 ≤ ph A r := sum_nonneg fun t n =>
    have f := f1 t (mem_range.1 n); mul_nonneg f.2.1.le (mul_nonneg (f.2.2 A m).2.le (ovp _ _ _))
  have em {A r s} (m : A<13) (z : 0<r) (l : r ≤ s) : env A s ≤ env A r := add_le_add (mul_le_mul_of_nonneg_left (yum (mp A m) z l) (qp A m).le) le_rfl
  have ta {A r} (m : A<13) (h : 60 ≤ r) : -td A ≤ ph A r-ZZ A*yu 0.25 r := by
    linarith [pp m r,tl A m,mul_le_mul_of_nonneg_left (yum q0 (by norm_num) h) (zp A m).le]
  have en {A r} (m : A<13) (o : rad A ≤ r) : -env A r ≤ ph A r-ZZ A*yu 0.25 r := by
    have p := (r0 A m).trans_le o
    --> p : 0 < r
    rcases le_total r 60 with h|h
    --> h : r ≤ 60
    · obtain ⟨k,n,z,l,u⟩ := bin p h
      --> k : ℕ;  n : k < 400000;  z : 0 ≤ gr k;  l : gr k ≤ r;  u : r ≤ gr (k + 1)
      rcases (f3 k n A m).2 with c|⟨c,d⟩
      --> c : gr (k + 1) < rad A
      · linarith
      --> c : 0 < gr k;  d : ZZ A * yu 0.25 (gr k) ≤ ph A (gr (k + 1)) + env A (gr (k + 1))
      · linarith [pm m p.le u,em m p u,mul_le_mul_of_nonneg_left (yum q0 c l) (zp A m).le]
    --> h : 60 ≤ r
    · unfold env; /-> ⊢ -(tq A * yu (tm A) r + td A) ≤ ph A r - ZZ A * yu 0.25 r -/ linarith [ta m h,mul_pos (qp A m) (yup (tm A) p)]
  obtain ⟨A,M,mi⟩ := exists_min_image (range 13) (fun A => ‖y-nu A‖-rad A) ⟨0,by simp⟩
  --> A : ℕ;  M : A ∈ range 13;  mi : ∀ x' ∈ range 13, ‖y - nu A‖ - rad A ≤ ‖y - nu x'‖ - rad x'
  have m := mem_range.1 M
  --> m : A < 13
  simp only [mem_range] at mi
  --> mi : ∀ x' < 13, ‖y - nu A‖ - rad A ≤ ‖y - nu x'‖ - rad x'
  have tr B : √(d2 A B) ≤ ‖y-nu A‖+‖y-nu B‖ := by rw [nud,sqrt_sq (norm_nonneg _),norm_sub_rev y]; /-> ⊢ ‖nu A - nu B‖ ≤ ‖nu A - y‖ + ‖y - nu B‖ -/ exact norm_sub_le_norm_sub_add_norm_sub _ _ _
  have out {B} (n : B<13) (e : B≠A) : rad B ≤ ‖y-nu B‖ := by linarith [tr B,mi B n,(dj A m B n).resolve_left e]
  have sm (s : ℕ → ℝ) (h : ∀ B<13, B≠A → 0<s B ∧ s B ≤ ‖y-nu B‖) : ph A ‖y-nu A‖-ZZ A*yu 0.25 ‖y-nu A‖ ≤ ∑ B∈range 13, (ph B ‖y-nu B‖-ZZ B*yu 0.25 ‖y-nu B‖)+∑ B∈range 13, if B=A then 0 else env B (s B) := by
    rw [← sum_add_distrib]
    --> ⊢ … ≤ ∑ x ∈ range 13, (ph x ‖y - nu x‖ - ZZ x * yu 0.25 ‖y - nu x‖ + if x = A then 0 else env x (s x))
    rw [← add_sum_erase _ _ M,if_pos rfl,add_zero]
    --> ⊢ … ≤ ph A ‖y - nu A‖ - ZZ A * yu 0.25 ‖y - nu A‖ + ∑ x ∈ (range 13).erase A, …
    refine le_add_of_nonneg_right (sum_nonneg fun B n => ?_)
    --> B : ℕ;  n : B ∈ (range 13).erase A
    --> ⊢ 0 ≤ ph B ‖y - nu B‖ - ZZ B * yu 0.25 ‖y - nu B‖ + if B = A then 0 else env B (s B)
    have e := ne_of_mem_erase n
    --> e : B ≠ A
    have n := mem_range.1 (mem_of_mem_erase n)
    --> n : B < 13
    rw [if_neg e]; /-> ⊢ 0 ≤ ph B ‖y - nu B‖ - ZZ B * yu 0.25 ‖y - nu B‖ + env B (s B) -/ linarith [en n (out n e),em n (h B n e).1 (h B n e).2]
  have key : 0 ≤ BB A ‖y-nu A‖+lam+∑ B∈range 13, (ph B ‖y-nu B‖-ZZ B*yu 0.25 ‖y-nu B‖) := by
    rcases le_total ‖y-nu A‖ 60 with h|h
    --> h : ‖y - nu A‖ ≤ 60
    · obtain ⟨k,n,_,l,u⟩ := bin (z A) h
      --> k : ℕ;  n : k < 400000;  left✝ : 0 ≤ gr k;  l : gr k ≤ ‖y - nu A‖;  u : ‖y - nu A‖ ≤ gr (k + 1)
      have b := Bb (z A) l u (zp A m).le (f3 k n A m).1
      --> b : ZZ A * yu 0.25 ‖y - nu A‖ ≤ BB A ‖y - nu A‖ + (lam + ph A (gr (k + 1)) - oth A (gr k) (gr (k + 1)))
      have := sm (fun B => max (rad B) (max (√(d2 A B)-gr (k+1)) (gr k+rad B-rad A))) fun B n e => ⟨lt_max_of_lt_left (r0 B n),max_le (out n e) (max_le (by linarith [tr B]) (by linarith [mi B n]))⟩
      --> this : ph A ‖y - nu A‖ - ZZ A * yu 0.25 ‖y - nu A‖ ≤ ∑ B ∈ range 13, (ph B ‖y - nu B‖ - ZZ B * yu 0.25 ‖y - nu B‖) + ∑ B ∈ range 13, if B = A then 0 else env B (max (rad B) (max (√(d2 A B) - gr (k + 1)) (gr k + rad B - rad A)))
      unfold oth at b; /-> b : ZZ A * yu 0.25 ‖y - nu A‖ ≤ BB A ‖y - nu A‖ + (lam + ph A (gr (k + 1)) - ∑ B ∈ range 13, if B = A then 0 else env B (max (rad B) (max (√(d2 A B) - gr (k + 1)) (gr k + rad B - rad A)))) -/ linarith [pm m (z A).le u]
    --> h : 60 ≤ ‖y - nu A‖
    · have d : BB A ‖y-nu A‖=0 := by simp [BB,hz fun k n => (kn A m k n).trans ((r6 A m).le.trans h)]
      have := sm (fun B => 60+rad B-rad A) fun B n e => ⟨by linarith [r0 B n,r6 A m],by linarith [mi B n]⟩
      --> this : ph A ‖y - nu A‖ - ZZ A * yu 0.25 ‖y - nu A‖ ≤ ∑ B ∈ range 13, (ph B ‖y - nu B‖ - ZZ B * yu 0.25 ‖y - nu B‖) + ∑ B ∈ range 13, if B = A then 0 else env B (60 + rad B - rad A)
      linarith [ta m h,far A m]
  rw [sum_eq_single_of_mem (f:=fun A => JJ u i A x (y-nu A)) A M fun B n e => by
    --> B : ℕ;  n : B ∈ range 13;  e : B ≠ A  ⊢ JJ u i B x (y - nu B) = 0
    have n := mem_range.1 n
    --> n : B < 13
    simp [JJ,cr,hz fun k l => (kn B n k l).trans (out n e)]]
  --> ⊢ 0 ≤ ∑ k, pd u i k x ^ 2 + JJ u i A x (y - nu A) + …
  linarith [Jl u i A x (z A),mul_nonneg key (sq_nonneg (u x))]
lemma ons (x : X) : ∑ i, ∑ A∈range 13, ph A ‖x i-nu A‖-∑ t∈range 6, lc t*cst t ≤ ∑ i, ∑ j∈Iio i, wl ‖x i-x j‖ := by
  facts
  --> f1 : ∀ t < 6, 0 < la t ∧ 0 < lc t ∧ ∀ A < 13, 0 < lb t A ∧ 0 < ls t A
  --> f2 : ∀ A < 13, 0 < rad A ∧ rad A < 60 ∧ 0 < tq A ∧ 0 < tm A ∧ 0 < ZZ A ∧ ZZ A * yu 0.25 60 < td A ∧ (∀ k < 16, hk A k ≤ rad A) ∧ (∀ B < 13, B = A ∨ rad A + rad B < √(d2 A B)) ∧ (td A + ∑ B ∈ range 13, if B = A then 0 else env B (60 + rad B - rad A)) < lam
  --> f3 : ∀ k < 400000, ∀ A < 13, 0 ≤ ends (hl A (gr k) (gr (k + 1)) - ZZ A * rexp (-0.25 * gr k)) (lam + ph A (gr (k + 1)) - oth A (gr k) (gr (k + 1)) - hr A (gr k) (gr (k + 1))) (gr k) (gr (k + 1)) ∧ (gr (k + 1) < rad A ∨ 0 < gr k ∧ ZZ A * yu 0.25 (gr k) ≤ ph A (gr (k + 1)) + env A (gr (k + 1)))
  --> f4 : ∀ t < ne, 0 < ea t ∧ 0 < ec t;  f5 : ∀ t < nn, 0 < na t ∧ 0 < nc t
  --> f6 : wn 60 < 1e-5 ∧ yu 0.25 60 < 1e-4 ∧ ∀ k < 16, hk 13 k ≤ 60
  --> f7 : ∀ k < 400000, wn (gr k) ≤ yu 0.25 (gr (k + 1)) + 1e-5 ∧ 0 ≤ ends (hl 13 (gr k) (gr (k + 1)) - 100000 * rexp (-0.25 * gr k)) (100000 * (we (gr (k + 1)) + 1e-4) - hr 13 (gr k) (gr (k + 1))) (gr k) (gr (k + 1))
  --> f8 : wl 60 < 1e-4 ∧ ∀ k < 400000, wl (gr k) ≤ yu 0.25 (gr (k + 1)) + 1e-4
  --> f9 : -528.814 ≤ enuc - 946e-4 - 44 * lam - ∑ t ∈ range 6, lc t * cst t;  f10 : ∀ a < nb, 0 < al a
  --> f11 : ∀ p < 22, 0 < NN p
  --> f12 : 0.50022 * ekin + eee / 2 - ∑ A ∈ range 13, ZZ A * ∑ t ∈ range nn, nc t * att A t + enuc + 0.11396 < -220.030 ∧ True
  have e1 : ∑ i, ∑ A∈range 13, ph A ‖x i-nu A‖=∑ t∈range 6, lc t*∑ i, ∑ A∈range 13, ls t A*ov (la t) (lb t A) (‖x i-nu A‖^2) := by
    simp only [ph,mul_sum]; symm; rw [sum_comm]; sc; /-> x✝¹ : Fin 44;  x✝ : x✝¹ ∈ univ  ⊢ ∑ x_1 ∈ range 6, ∑ i ∈ range 13, lc x_1 * (ls x_1 i * ov (la x_1) (lb x_1 i) (‖x x✝¹ - nu i‖ ^ 2)) = ∑ A ∈ range 13, ∑ t ∈ range 6, lc t * (ls t A * ov (la t) (lb t A) (‖x x✝¹ - nu A‖ ^ 2)) -/ rw [sum_comm]
  have e2 : ∑ i, ∑ j∈Iio i, wl ‖x i-x j‖=∑ t∈range 6, lc t*∑ i, ∑ j∈Iio i, ov (la t) (la t) (‖x i-x j‖^2) := by
    simp only [wl,mul_sum]; symm; rw [sum_comm]; sc; /-> x✝¹ : Fin 44;  x✝ : x✝¹ ∈ univ  ⊢ ∑ x_1 ∈ range 6, ∑ i < x✝¹, lc x_1 * ov (la x_1) (la x_1) (‖x x✝¹ - x i‖ ^ 2) = ∑ j < x✝¹, ∑ t ∈ range 6, lc t * ov (la t) (la t) (‖x x✝¹ - x j‖ ^ 2) -/ rw [sum_comm]
  rw [e1,e2,← sum_sub_distrib]
  --> ⊢ ∑ x_1 ∈ range 6, (lc x_1 * ∑ i, ∑ A ∈ range 13, ls x_1 A * ov (la x_1) (lb x_1 A) (‖x i - nu A‖ ^ 2) - lc x_1 * cst x_1) ≤ ∑ t ∈ range 6, lc t * ∑ i, ∑ j < i, ov (la t) (la t) (‖x i - x j‖ ^ 2)
  refine sum_le_sum fun t m => ?_
  --> t : ℕ;  m : t ∈ range 6
  --> ⊢ lc t * ∑ i, ∑ A ∈ range 13, ls t A * ov (la t) (lb t A) (‖x i - nu A‖ ^ 2) - lc t * cst t ≤ …
  obtain ⟨a,c,b⟩ := f1 t (mem_range.1 m)
  --> a : 0 < la t;  c : 0 < lc t;  b : ∀ A < 13, 0 < lb t A ∧ 0 < ls t A
  have b {A} (m : A∈range 13) := (b A (mem_range.1 m)).1
  --> b : ∀ {A : ℕ}, A ∈ range 13 → 0 < lb t A
  rw [← mul_sub]; refine mul_le_mul_of_nonneg_left ?_ c.le
  --> ⊢ … - cst t ≤ …
  have h1 := HI.sum univ fun i _ => HI.sum univ fun j _ => gg a a (x i) (x j)
  --> h1 : HI (fun x_1 => ∑ i, ∑ i_1, ga (la t) (x i) x_1 * ga (la t) (x i_1) x_1) (∑ i, ∑ i_1, ov (la t) (la t) (‖x i - x i_1‖ ^ 2))
  have h2 := HI.sum univ fun i _ => HI.sum _ fun A m => (gg a (b m) (x i) (nu A)).mul (ls t A)
  --> h2 : HI (fun x_1 => ∑ i, ∑ i_1 ∈ range 13, ls t i_1 * (ga (la t) (x i) x_1 * ga (lb t i_1) (nu i_1) x_1)) (∑ i, ∑ i_1 ∈ range 13, ls t i_1 * ov (la t) (lb t i_1) (‖x i - nu i_1‖ ^ 2))
  have h3 := HI.sum _ fun A m => HI.sum _ fun B n => (gg (b m) (b n) (nu A) (nu B)).mul (ls t A*ls t B)
  --> h3 : HI (fun x => ∑ i ∈ range 13, ∑ i_1 ∈ range 13, ls t i * ls t i_1 * (ga (lb t i) (nu i) x * ga (lb t i_1) (nu i_1) x)) (∑ i ∈ range 13, ∑ i_1 ∈ range 13, ls t i * ls t i_1 * ov (lb t i) (lb t i_1) (‖nu i - nu i_1‖ ^ 2))
  have := (h2.mul 2).le (h1.add h3) (.of_forall fun z => by
    --> z : Space
    --> ⊢ 2 * ∑ i, ∑ i_1 ∈ range 13, ls t i_1 * (ga (la t) (x i) z * ga (lb t i_1) (nu i_1) z) ≤ ∑ i, ∑ i_1, ga (la t) (x i) z * ga (la t) (x i_1) z + ∑ i ∈ range 13, ∑ i_1 ∈ range 13, ls t i * ls t i_1 * (ga (lb t i) (nu i) z * ga (lb t i_1) (nu i_1) z)
    simp only [mul_mul_mul_comm (ls t _) (ls t _),mul_left_comm (ls t _) (ga (la t) _ _),← sum_mul_sum]
    --> ⊢ 2 * ((∑ i, ga (la t) (x i) z) * ∑ j ∈ range 13, ls t j * ga (lb t j) (nu j) z) ≤ (∑ i, ga (la t) (x i) z) * ∑ i, ga (la t) (x i) z + (∑ j ∈ range 13, ls t j * ga (lb t j) (nu j) z) * ∑ j ∈ range 13, ls t j * ga (lb t j) (nu j) z
    linarith [sq_nonneg (∑ i, ga (la t) (x i) z-∑ A∈range 13, ls t A*ga (lb t A) (nu A) z)])
  --> this : 2 * ∑ i, ∑ i_1 ∈ range 13, ls t i_1 * ov (la t) (lb t i_1) (‖x i - nu i_1‖ ^ 2) ≤ ∑ i, ∑ i_1, ov (la t) (la t) (‖x i - x i_1‖ ^ 2) + ∑ i ∈ range 13, ∑ i_1 ∈ range 13, ls t i * ls t i_1 * ov (lb t i) (lb t i_1) (‖nu i - nu i_1‖ ^ 2)
  rw [trf _ fun a b => by rw [norm_sub_rev]] at this
  --> this : … ≤ ∑ a, ov (la t) (la t) (‖x a - x a‖ ^ 2) + 2 * ∑ a, ∑ b < a, ov (la t) (la t) (‖x a - x b‖ ^ 2) + …
  simp only [sub_self,norm_zero,zero_pow two_ne_zero,cn4] at this
  --> this : … ≤ 44 * ov (la t) (la t) 0 + … + …
  simp only [cst,nud]; /-> ⊢ … - (22 * ov (la t) (la t) 0 + (∑ x ∈ range 13, ∑ x_1 ∈ range 13, ls t x * ls t x_1 * ov (lb t x) (lb t x_1) (‖nu x - nu x_1‖ ^ 2)) / 2) ≤ … -/ linarith
lemma low {u} (s : Sy.IsState u) : -528.814 ≤ Sy.energy u := by
  facts
  --> f1 : ∀ t < 6, 0 < la t ∧ 0 < lc t ∧ ∀ A < 13, 0 < lb t A ∧ 0 < ls t A
  --> f2 : ∀ A < 13, 0 < rad A ∧ rad A < 60 ∧ 0 < tq A ∧ 0 < tm A ∧ 0 < ZZ A ∧ ZZ A * yu 0.25 60 < td A ∧ (∀ k < 16, hk A k ≤ rad A) ∧ (∀ B < 13, B = A ∨ rad A + rad B < √(d2 A B)) ∧ (td A + ∑ B ∈ range 13, if B = A then 0 else env B (60 + rad B - rad A)) < lam
  --> f3 : ∀ k < 400000, ∀ A < 13, 0 ≤ ends (hl A (gr k) (gr (k + 1)) - ZZ A * rexp (-0.25 * gr k)) (lam + ph A (gr (k + 1)) - oth A (gr k) (gr (k + 1)) - hr A (gr k) (gr (k + 1))) (gr k) (gr (k + 1)) ∧ (gr (k + 1) < rad A ∨ 0 < gr k ∧ ZZ A * yu 0.25 (gr k) ≤ ph A (gr (k + 1)) + env A (gr (k + 1)))
  --> f4 : ∀ t < ne, 0 < ea t ∧ 0 < ec t;  f5 : ∀ t < nn, 0 < na t ∧ 0 < nc t
  --> f6 : wn 60 < 1e-5 ∧ yu 0.25 60 < 1e-4 ∧ ∀ k < 16, hk 13 k ≤ 60
  --> f7 : ∀ k < 400000, wn (gr k) ≤ yu 0.25 (gr (k + 1)) + 1e-5 ∧ 0 ≤ ends (hl 13 (gr k) (gr (k + 1)) - 100000 * rexp (-0.25 * gr k)) (100000 * (we (gr (k + 1)) + 1e-4) - hr 13 (gr k) (gr (k + 1))) (gr k) (gr (k + 1))
  --> f8 : wl 60 < 1e-4 ∧ ∀ k < 400000, wl (gr k) ≤ yu 0.25 (gr (k + 1)) + 1e-4
  --> f9 : -528.814 ≤ enuc - 946e-4 - 44 * lam - ∑ t ∈ range 6, lc t * cst t;  f10 : ∀ a < nb, 0 < al a
  --> f11 : ∀ p < 22, 0 < NN p
  --> f12 : 0.50022 * ekin + eee / 2 - ∑ A ∈ range 13, ZZ A * ∑ t ∈ range nn, nc t * att A t + enuc + 0.11396 < -220.030 ∧ True
  have T : Test u := ⟨s.1,s.2.1⟩
  have n : HI (fun x => u x^2) 1 := ⟨T.int (T.s.continuous.pow 2) (by simp),s.2.2.2⟩
  have := (n.mul (2*(-528.814))).le (((ener T).mul 2).add (HI.sum univ fun i _ => HI.sum (range 13) fun A _ => Ji T (rel1 i (nu A)) A)) (good.mono fun x g => by
    --> x : X;  g : (∀ (i : Fin 44) (A : ℕ), 0 < ‖x i - nu A‖) ∧ ∀ (i j : Fin 44), j ≠ i → 0 < ‖x i - x j‖
    --> ⊢ 2 * -528.814 * u x ^ 2 ≤ 2 * (Ki u x / 2 + Pot (yu 0.25) (yu 0.25) x * u x ^ 2) + ∑ i, ∑ i_1 ∈ range 13, JJ u i i_1 x (x i - nu i_1)
    have a := sum_nonneg (s:=univ) fun i _ => one F u i x (x i) (g.1 i)
    --> a : 0 ≤ ∑ i, (∑ k, pd u i k x ^ 2 + ∑ A ∈ range 13, JJ u i A x (x i - nu A) + 2 * (lam + ∑ A ∈ range 13, (ph A ‖x i - nu A‖ - ZZ A * yu 0.25 ‖x i - nu A‖)) * u x ^ 2)
    have b := sum_le_sum (s:=univ) fun i _ => sum_le_sum (s:=Iio i) fun j m => (fits F (g.2 i j (mem_Iio.1 m).ne)).1
    --> b : ∑ i, ∑ i_1 < i, wl ‖x i - x i_1‖ ≤ ∑ i, ∑ i_1 < i, (yu 0.25 ‖x i - x i_1‖ + 1e-4)
    simp only [sum_add_distrib,sum_sub_distrib,← sum_mul,← mul_sum,cnt,cn4] at a b
    --> a : 0 ≤ ∑ x_1, ∑ k, pd u x_1 k x ^ 2 + ∑ x_1, ∑ A ∈ range 13, JJ u x_1 A x (x x_1 - nu A) + 2 * (44 * lam + (∑ x_1, ∑ x_2 ∈ range 13, ph x_2 ‖x x_1 - nu x_2‖ - ∑ x_1, ∑ x_2 ∈ range 13, ZZ x_2 * yu 0.25 ‖x x_1 - nu x_2‖)) * u x ^ 2
    --> b : ∑ i, ∑ i_1 < i, wl ‖x i - x i_1‖ ≤ ∑ x_1, ∑ x_2 < x_1, yu 0.25 ‖x x_1 - x x_2‖ + 946 * 1e-4
    have c : -528.814+44*lam+∑ i, ∑ A∈range 13, ph A ‖x i-nu A‖ ≤ enuc+∑ i, ∑ j∈Iio i, yu 0.25 ‖x i-x j‖ := by linarith [ons F x]
    simp only [Ki,Pot,sum_sub_distrib]
    --> ⊢ 2 * -528.814 * u x ^ 2 ≤ 2 * ((∑ i, ∑ k, pd u i k x ^ 2) / 2 + (enuc + (∑ x_1, ∑ j < x_1, yu 0.25 ‖x x_1 - x j‖ - ∑ x_1, ∑ A ∈ range 13, ZZ A * yu 0.25 ‖x x_1 - nu A‖)) * u x ^ 2) + …
    linarith [mul_le_mul_of_nonneg_right c (sq_nonneg (u x))])
  --> this : 2 * -528.814 * 1 ≤ 2 * Sy.energy u + ∑ i, ∑ i ∈ range 13, 0
  simp only [sum_const_zero] at this; /-> this : 2 * -528.814 * 1 ≤ 2 * Sy.energy u + 0 -/ linarith
lemma upp : ∃ v, Sy.IsState v ∧ Sy.energy v< -220.030 := by
  facts
  --> f1 : ∀ t < 6, 0 < la t ∧ 0 < lc t ∧ ∀ A < 13, 0 < lb t A ∧ 0 < ls t A
  --> f2 : ∀ A < 13, 0 < rad A ∧ rad A < 60 ∧ 0 < tq A ∧ 0 < tm A ∧ 0 < ZZ A ∧ ZZ A * yu 0.25 60 < td A ∧ (∀ k < 16, hk A k ≤ rad A) ∧ (∀ B < 13, B = A ∨ rad A + rad B < √(d2 A B)) ∧ (td A + ∑ B ∈ range 13, if B = A then 0 else env B (60 + rad B - rad A)) < lam
  --> f3 : ∀ k < 400000, ∀ A < 13, 0 ≤ ends (hl A (gr k) (gr (k + 1)) - ZZ A * rexp (-0.25 * gr k)) (lam + ph A (gr (k + 1)) - oth A (gr k) (gr (k + 1)) - hr A (gr k) (gr (k + 1))) (gr k) (gr (k + 1)) ∧ (gr (k + 1) < rad A ∨ 0 < gr k ∧ ZZ A * yu 0.25 (gr k) ≤ ph A (gr (k + 1)) + env A (gr (k + 1)))
  --> f4 : ∀ t < ne, 0 < ea t ∧ 0 < ec t;  f5 : ∀ t < nn, 0 < na t ∧ 0 < nc t
  --> f6 : wn 60 < 1e-5 ∧ yu 0.25 60 < 1e-4 ∧ ∀ k < 16, hk 13 k ≤ 60
  --> f7 : ∀ k < 400000, wn (gr k) ≤ yu 0.25 (gr (k + 1)) + 1e-5 ∧ 0 ≤ ends (hl 13 (gr k) (gr (k + 1)) - 100000 * rexp (-0.25 * gr k)) (100000 * (we (gr (k + 1)) + 1e-4) - hr 13 (gr k) (gr (k + 1))) (gr k) (gr (k + 1))
  --> f8 : wl 60 < 1e-4 ∧ ∀ k < 400000, wl (gr k) ≤ yu 0.25 (gr (k + 1)) + 1e-4
  --> f9 : -528.814 ≤ enuc - 946e-4 - 44 * lam - ∑ t ∈ range 6, lc t * cst t;  f10 : ∀ a < nb, 0 < al a
  --> f11 : ∀ p < 22, 0 < NN p
  --> f12 : 0.50022 * ekin + eee / 2 - ∑ A ∈ range 13, ZZ A * ∑ t ∈ range nn, nc t * att A t + enuc + 0.11396 < -220.030 ∧ True
  have n := Pn f10 f11
  --> n : HI (fun x => Ps x ^ 2) ↑(#GG)
  have v := (Pv f10 f11 (fun t m => (f4 t m).1) fun t m => (f5 t m).1).add (n.mul (0.11396-(-220.030)))
  --> v : HI (fun x => Pot we wn x * Ps x ^ 2 + (0.11396 - -220.030) * Ps x ^ 2) (↑(#GG) * (enuc + eee / 2 - ∑ A ∈ range 13, ZZ A * ∑ t ∈ range nn, nc t * att A t) + (0.11396 - -220.030) * ↑(#GG))
  simp only [← add_mul] at v
  --> v : HI (fun x => (Pot we wn x + (0.11396 - -220.030)) * Ps x ^ 2) …
  have g : (0:ℝ)<GG.card := Nat.cast_pos.2 (card_pos.2 ⟨1,mG.2 fun _ => rfl⟩)
  obtain ⟨u,T,p,e,l,h⟩ := cut (K:=0.50022) (by unfold Pot we wn ov; fun_prop) (Pk f10 f11) v n (by linarith [mul_lt_mul_of_pos_left f12.1 g])
  --> u : X → ℝ;  T : Test u;  p : Pauli 22 u;  e : ℝ;  l : e < 0
  --> h : HI (fun x => 0.50022 * Ki u x + (Pot we wn x + (0.11396 - -220.030)) * u x ^ 2) e
  refine nrm T p ?_
  --> ⊢ Sy.energy u < -220.030 * ∫ (x : X), u x ^ 2
  have n : HI (fun x => u x^2) _ := ⟨T.int (T.s.continuous.pow 2) (by simp),rfl⟩
  --> n : HI (fun x => u x ^ 2) (∫ (x : X), (fun x => u x ^ 2) x)
  have zs : ∑ A∈range 13, ZZ A=44 := by norm_num [sum_range_succ,ZZ]
  have := (ener T).le ((h.add (n.mul (-220.030))).add ((HI.sum univ fun i _ => HI.sum (Iio i) fun j m => Ji T (rel2 (mem_Iio.1 m).ne) 13).mul 0.000005)) (good.mono fun x g => by
    --> x : X;  g : (∀ (i : Fin 44) (A : ℕ), 0 < ‖x i - nu A‖) ∧ ∀ (i j : Fin 44), j ≠ i → 0 < ‖x i - x j‖
    --> ⊢ Ki u x / 2 + Pot (yu 0.25) (yu 0.25) x * u x ^ 2 ≤ 0.50022 * Ki u x + (Pot we wn x + (0.11396 - -220.030)) * u x ^ 2 + -220.030 * u x ^ 2 + 5e-6 * ∑ i, ∑ i_1 < i, JJ u i 13 x (x i - x i_1)
    have a := sum_le_sum (s:=univ) fun i _ => sum_le_sum (s:=Iio i) fun j m => Jl u i 13 x (g.2 i j (mem_Iio.1 m).ne)
    --> a : ∑ i, ∑ i_1 < i, 2 * BB 13 ‖x i - x i_1‖ * u x ^ 2 ≤ ∑ i, ∑ i_1 < i, (∑ k, pd u i k x ^ 2 + JJ u i 13 x (x i - x i_1))
    have b := sum_le_sum (s:=univ) fun i _ => sum_le_sum (s:=Iio i) fun j m => (fits F (g.2 i j (mem_Iio.1 m).ne)).2.2
    --> b : ∑ i, ∑ i_1 < i, yu 0.25 ‖x i - x i_1‖ ≤ ∑ i, ∑ i_1 < i, (we ‖x i - x i_1‖ + 1e-4 + BB 13 ‖x i - x i_1‖ / 100000)
    have c := sum_le_sum (s:=univ) fun i _ => sum_le_sum (s:=range 13) fun A m => mul_le_mul_of_nonneg_left (fits F (g.1 i A)).2.1 (f2 A (mem_range.1 m)).2.2.2.2.1.le
    --> c : ∑ i, ∑ i_1 ∈ range 13, ZZ i_1 * wn ‖x i - nu i_1‖ ≤ ∑ i, ∑ i_1 ∈ range 13, ZZ i_1 * (yu 0.25 ‖x i - nu i_1‖ + 1e-5)
    have d : ∑ i, ∑ j∈Iio i, ∑ k, pd u i k x^2 ≤ 44*Ki u x := by
      rw [Ki,mul_sum]; /-> ⊢ ∑ i, ∑ j < i, ∑ k, pd u i k x ^ 2 ≤ ∑ i, 44 * ∑ k, pd u i k x ^ 2 -/ exact sum_le_sum fun i _ => (sum_le_univ_sum_of_nonneg fun _ => by positivity).trans (cn4 _).le
    simp only [sum_add_distrib,← sum_mul,← mul_sum] at a
    --> a : (2 * ∑ i, ∑ i_1 < i, BB 13 ‖x i - x i_1‖) * u x ^ 2 ≤ ∑ x_1, ∑ x_2 < x_1, ∑ k, pd u x_1 k x ^ 2 + ∑ x_1, ∑ x_2 < x_1, JJ u x_1 13 x (x x_1 - x x_2)
    simp only [sum_add_distrib,← sum_div,cnt] at b
    --> b : … ≤ ∑ x_1, ∑ x_2 < x_1, we ‖x x_1 - x x_2‖ + 946 * 1e-4 + (∑ i, ∑ i_1 < i, BB 13 ‖x i - x i_1‖) / 100000
    simp only [mul_add,sum_add_distrib,← sum_mul,zs,cn4] at c
    --> c : … ≤ ∑ x_1, ∑ x_2 ∈ range 13, ZZ x_2 * yu 0.25 ‖x x_1 - nu x_2‖ + 44 * 44 * 1e-5
    simp only [Ki,Pot,sum_sub_distrib] at d ⊢
    --> d : ∑ i, ∑ j < i, ∑ k, pd u i k x ^ 2 ≤ 44 * ∑ i, ∑ k, pd u i k x ^ 2
    --> ⊢ (∑ i, ∑ k, pd u i k x ^ 2) / 2 + (enuc + (∑ x_1, ∑ j < x_1, yu 0.25 ‖x x_1 - x j‖ - ∑ x_1, ∑ A ∈ range 13, ZZ A * yu 0.25 ‖x x_1 - nu A‖)) * u x ^ 2 ≤ 0.50022 * ∑ i, ∑ k, pd u i k x ^ 2 + (enuc + (∑ x_1, ∑ j < x_1, we ‖x x_1 - x j‖ - ∑ x_1, ∑ A ∈ range 13, ZZ A * wn ‖x x_1 - nu A‖) + (0.11396 - -220.030)) * u x ^ 2 + -220.030 * u x ^ 2 + …
    linarith [mul_le_mul_of_nonneg_right (add_le_add b c) (sq_nonneg (u x))])
  --> this : Sy.energy u ≤ (e + -220.030 * ∫ (x : X), (fun x => u x ^ 2) x) + 5e-6 * ∑ i, ∑ i < i, 0
  simp only [sum_const_zero] at this; /-> this : Sy.energy u ≤ (e + -220.030 * ∫ (x : X), u x ^ 2) + 5e-6 * 0 -/ linarith
end
theorem main : Facts → Claim (-528.814) ∧ ¬Claim (-220.030) := by
  intro F
  --> F : Facts
  obtain ⟨v,s,l⟩ := upp F
  --> v : (Fin 44 → Space) → ℝ;  s : Sy.IsState v;  l : Sy.energy v < -220.030
  have b : ∀ e∈Sy.energy '' {u | Sy.IsState u}, -528.814 ≤ e := by rintro _ ⟨u,s,rfl⟩; /-> u : (Fin 44 → Space) → ℝ;  s : u ∈ {u | Sy.IsState u}  ⊢ -528.814 ≤ Sy.energy u -/ exact low F s
  exact ⟨le_csInf ⟨_,v,s,rfl⟩ b,not_le.2 ((csInf_le ⟨_,b⟩ ⟨v,s,rfl⟩).trans_lt l)⟩
```
